# Energy of H₅⁴⁺ in a planar arrangement: bounds proved in Lean

## Problem

I want rigorous lower and upper bounds on the ground-state energy of H₅⁴⁺ in a planar arrangement, in hartree. It has one electron. The Hamiltonian is the nonrelativistic Coulomb one, with fixed point nuclei, and the energy includes their repulsion. The Lean file below gives their positions in bohr.

## Result

The exact value is between 1.3789569957477248071880729312000774 and 1.3789569957477248071963239312000784. The bounds differ by 6.0e-21 of the upper one.

## The claim in Lean 4

```lean
import Mathlib

open MeasureTheory

abbrev Space := EuclideanSpace ℝ (Fin 3)

/-- `N` quantum particles: their masses, their potential energy, and a condition on their wave function. -/
structure Particles (N : ℕ) where
  mass : Fin N → ℝ
  potential : (Fin N → Space) → ℝ
  Allowed : ((Fin N → Space) → ℝ) → Prop

def Particles.IsState {N : ℕ} (S : Particles N) (ψ : (Fin N → Space) → ℝ) : Prop :=
  ContDiff ℝ (⊤ : ℕ∞) ψ ∧ HasCompactSupport ψ ∧ S.Allowed ψ ∧ ∫ x, ψ x ^ 2 = 1

noncomputable def kinetic {N : ℕ} (mass : Fin N → ℝ) (ψ : (Fin N → Space) → ℝ)
    (x : Fin N → Space) : ℝ :=
  ∑ i, ∑ k, fderiv ℝ ψ x (Pi.single i (EuclideanSpace.single k 1)) ^ 2 / (2 * mass i)

noncomputable def Particles.energy {N : ℕ} (S : Particles N) (ψ : (Fin N → Space) → ℝ) : ℝ :=
  ∫ x, (kinetic S.mass ψ x + S.potential x * ψ x ^ 2)

noncomputable def Particles.groundEnergy {N : ℕ} (S : Particles N) : ℝ :=
  sInf (S.energy '' {ψ | S.IsState ψ})

/-- The Pauli principle for electrons, of which the first `up` have spin up and the rest spin down. -/
def Pauli {N : ℕ} (up : ℕ) (ψ : (Fin N → Space) → ℝ) : Prop :=
  ∀ i j : Fin N, i ≠ j → (i.val < up ↔ j.val < up) → ∀ x, ψ (x ∘ Equiv.swap i j) = -ψ x

/-- The Coulomb energy of electrons at `x`, among nuclei given as (charge, position). -/
noncomputable def coulomb {N : ℕ} (nuclei : List (ℝ × Space)) (x : Fin N → Space) : ℝ :=
  ∑ i, ((∑ j ∈ Finset.Iio i, 1 / ‖x i - x j‖) - (nuclei.map fun n => n.1 / ‖x i - n.2‖).sum)

/-- The Coulomb repulsion of the nuclei, with each pair counted once. -/
noncomputable def nuclearRepulsion : List (ℝ × Space) → ℝ
  | [] => 0
  | n :: rest => (rest.map fun m => n.1 * m.1 / ‖n.2 - m.2‖).sum + nuclearRepulsion rest

/-- `N` electrons, `up` of them with spin up, among fixed nuclei. -/
noncomputable def molecule (N up : ℕ) (nuclei : List (ℝ × Space)) : Particles N where
  mass _ := 1
  potential x := coulomb nuclei x + nuclearRepulsion nuclei
  Allowed := Pauli up

/-- The same particles, with a further condition on their wave function. -/
def Particles.restrict {N : ℕ} (S : Particles N) (P : ((Fin N → Space) → ℝ) → Prop) : Particles N :=
  { S with Allowed := fun ψ => S.Allowed ψ ∧ P ψ }

/-- The same particles, with `V` added to their potential energy. -/
def Particles.perturb {N : ℕ} (S : Particles N) (V : (Fin N → Space) → ℝ) : Particles N :=
  { S with potential := fun x => S.potential x + V x }

/-- The energy levels, by the min-max principle. They are counted from 0, with multiplicity. -/
noncomputable def Particles.level {N : ℕ} (S : Particles N) (k : ℕ) : ℝ :=
  sInf {E | ∃ ψ : Fin (k + 1) → (Fin N → Space) → ℝ, ∀ c : Fin (k + 1) → ℝ, ∑ a, c a ^ 2 = 1 →
    S.IsState (∑ a, c a • ψ a) ∧ S.energy (∑ a, c a • ψ a) ≤ E}

noncomputable def mean {N : ℕ} (f ψ : (Fin N → Space) → ℝ) : ℝ :=
  ∫ x, f x * ψ x ^ 2

/-- The value of `A` in the ground state, or its least value if there are several: the lower limit of
`A ψ` as the energy of `ψ` tends to the lowest. -/
noncomputable def Particles.groundValue {N : ℕ} (S : Particles N) (A : ((Fin N → Space) → ℝ) → ℝ) : ℝ :=
  sSup {a | ∃ ε > 0, ∀ ψ, S.IsState ψ → S.energy ψ ≤ S.groundEnergy + ε → a ≤ A ψ}

noncomputable def nuclei : List (ℝ × Space) :=
  [(1, !₂[-1.626, 1.301, 0]), (1, !₂[-0.079, 0.182, 0]), (1, !₂[1.411, 1.968, 0]),
   (1, !₂[-0.813, -1.652, 0]), (1, !₂[1.107, -1.799, 0])]

noncomputable def quantity : ℝ :=
  (molecule 1 1 nuclei).groundEnergy

def Claim (bound : ℝ) : Prop :=
  bound ≤ quantity
```

## Numerical facts

These assertions were checked in ball arithmetic. The proof assumes them, as the proposition `Facts` about exact real numbers, with their definitions in the namespace `Numerics`. A body of `...` stands for an array in the certificate.

```python
# The t-th derivative of exp(-p x²), divided by exp(-p x²).
def qm_gauss_derivative(t: Nat, p: Real, x: Real) -> Real:
    return 1 if t == 0 else -2 * p * (x if t == 1 else
        x * qm_gauss_derivative(t - 1, p, x) + (t - 1) * qm_gauss_derivative(t - 2, p, x))

# Its coefficient of (-2 p)^n, which is 0 unless n ≤ t ≤ 2 n.
def qm_gauss_coefficient(t: Nat, n: Nat, x: Real) -> Real:
    return 0 if t < n or 2 * n < t else 1 if n == 0 else (
        x * qm_gauss_coefficient(t - 1, n - 1, x) + (t - 1) * qm_gauss_coefficient(t - 2, n - 1, x))

# boys(n, x), given e = exp(-x) and top = boys(n + k, x).
def qm_boys_down(n: Nat, k: Nat, x: Real, e: Real, top: Real) -> Real:
    return top if k == 0 else (2 * x * qm_boys_down(n + 1, k - 1, x, e, top) + e) / (2 * real(n) + 1)

# hermiteCoulomb 0, one value at a time. Tables that share boys among values are much faster.
def qm_hermite_coulomb(p: Real, t: Nat, u: Nat, v: Nat, x: Real, y: Real, z: Real) -> Real:
    s = p * (x ** 2 + y ** 2 + z ** 2)
    e = exp(-s)
    top = boys(t + u + v, s)
    @table(t + u + v + 1)
    def F(n: Nat) -> Real:
        return (-2 * p) ** n * qm_boys_down(n, t + u + v - n, s, e, top)
    return sum(qm_gauss_coefficient(t, i, x) * sum(qm_gauss_coefficient(u, j, y) * sum(
        qm_gauss_coefficient(v, k, z) * F(i + j + k) for k in range(v + 1))
        for j in range(u + 1)) for i in range(t + 1))

def lw0(a: Nat) -> Real:
    return real(87178291200) if a == 0 else -real(196287356160) if a == 1 else real(195869441664) if a == 2 else -real(115119818736) if a == 3 else real(44601786944) if a == 4 else -real(12061579816) if a == 5 else real(2347743112) if a == 6 else -real(333710663) if a == 7 else real(34700952) if a == 8 else -real(2611323) if a == 9 else real(138424) if a == 10 else -real(4901) if a == 11 else real(104) if a == 12 else -real(1) if a == 13 else 0
def lw1(a: Nat) -> Real:
    return -real(566658892800) if a == 0 else real(1559197261440) if a == 1 else -real(1769420555136) if a == 2 else real(1136719915032) if a == 3 else -real(469830479404) if a == 4 else real(133396644238) if a == 5 else -real(26962276913) if a == 6 else real(3948311081) if a == 7 else -real(420519957) if a == 8 else real(32269809) if a == 9 else -real(1738451) if a == 10 else real(62387) if a == 11 else -real(1339) if a == 12 else real(13) if a == 13 else 0
# Left out here: 24 repetitive lines, which define lw2, lw3, lw4, lw5, lw6, lw7, lw8, lw9, lw10, lw11, lw12, lw13.

def lw(i: Nat, a: Nat) -> Real:
    return lw0(a) if i == 0 else lw1(a) if i == 1 else lw2(a) if i == 2 else lw3(a) if i == 3 else lw4(a) if i == 4 else lw5(a) if i == 5 else lw6(a) if i == 6 else lw7(a) if i == 7 else lw8(a) if i == 8 else lw9(a) if i == 9 else lw10(a) if i == 10 else lw11(a) if i == 11 else lw12(a) if i == 12 else lw13(a) if i == 13 else 0
def mx(p: Real, a: Nat) -> Real:
    return exp(-p)/p if a == 0 else (exp(-p)+real(a)*mx(p,a-1))/p
def wx(p: Real, i: Nat) -> Real:
    return sum(lw(i,a)/6227020800*mx(p,a) for a in range(14))
def wy(i: Nat) -> Real:
    return sum(lw(i,a)/6227020800*((1-(-1)**(a+1))/(real(a)+1))*real(14)**a for a in range(14))

@table(5,3)
def NX(a: Nat, k: Nat) -> Real:
    return (real(-1.626) if a == 0 else real(-0.079) if a == 1 else real(1.411) if a == 2 else real(-0.813) if a == 3 else real(1.107)) if k == 0 else (real(1.301) if a == 0 else real(0.182) if a == 1 else real(1.968) if a == 2 else real(-1.652) if a == 3 else real(-1.799)) if k == 1 else real(0)
def ql(i: Nat) -> Nat:
    return 0 if i<7 else 1 if i<25 else 2 if i<50 else 3 if i<78 else 4 if i<105 else 5 if i<127 else 6
def qk(i: Nat) -> Nat:
    return i%(2*ql(i)+1)
def qj(i: Nat) -> Nat:
    return (i//(2*ql(i)+1))%(7-ql(i))
def leg(m: Nat, z: Real, s: Real, j: Nat) -> Real:
    return prod(2*real(i)+1 for i in range(m)) if j == 0 else (2*real(m)+1)*z*leg(m,z,s,j-1) if j == 1 else ((2*real(j)+2*real(m)-1)*z*leg(m,z,s,j-1)-(real(j)+2*real(m)-1)*s*leg(m,z,s,j-2))/real(j)
def pla(m: Nat, u: Real, v: Real, x: Real, y: Real) -> Real:
    return u if m == 0 else pla(m-1,u*x-v*y,u*y+v*x,x,y)
def stp(l: Nat, k: Nat, j: Nat, x: Real, y: Real, z: Real, r: Real) -> Real:
    m = (k-l)+(l-k)
    return (4.3**(l+1)*sqrt(factorial(j)/factorial(j+2*l+1))*sqrt((2*real(l)+1)*factorial(l-m)/((real(4) if k == l else real(2))*pi*factorial(l+m))))*(sum((-1)**i*choose(j+(2*l+1),i+(2*l+1))/factorial(i)*(4.3*r)**i for i in range(j+1))*leg(m,z,r**2,l-m)*pla(m,real(1) if l<=k else real(0),real(0) if l<=k else -1,x,y))
def hd(a: Nat, b: Nat) -> Real:
    return sqrt((NX(b,0)-NX(a,0))**2+(NX(b,1)-NX(a,1))**2)/2
def stq(i: Nat, h: Real, c: Real, s: Real, e: Real, x: Real, y: Real, t: Real) -> Real:
    r = sqrt((x**2-1)*(1-y**2))
    return stp(ql(i),qk(i),qj(i),h*c*(x*y+e)+(-h*s)*(r*cos(t)),h*s*(x*y+e)+h*c*(r*cos(t)),h*(r*sin(t)),h*(x+e*y))
@table(5,5,2,140,14,14,14)
def stv(a: Nat, b: Nat, e: Nat, u: Nat, i: Nat, j: Nat, k: Nat) -> Real:
    return stq(u,hd(a,b),(NX(b,0)-NX(a,0))/(2*hd(a,b)),(NX(b,1)-NX(a,1))/(2*hd(a,b)),real(1) if e == 0 else -1,real(i)+1,(real(j)+1)/14,real(k)*pi/7) if a<b else 0
@table(5,5,14,14)
def stw(a: Nat, b: Nat, i: Nat, j: Nat) -> Real:
    return wx(4.3*hd(a,b),i)*wy(j)*(pi/7)*(hd(a,b)**2*(real(i)+1+(-1)*((real(j)+1)/14))) if a<b else 0
def qz(u: Nat) -> Real:
    return 2.15*(real(qj(u))+real(ql(u))+1)
def qc(u: Nat) -> Real:
    return 2.15*(7-real(ql(u))-real(qj(u)))
@table(140,140,5,5)
def ov(u: Nat, v: Nat, a: Nat, b: Nat) -> Real:
    return sum(stw(a,b,i,j)*sum(stv(a,b,0,u,i,j,k)*stv(a,b,1,v,i,j,k) for k in range(14)) for i in range(14) for j in range(14)) if a<b else 0
def GG(i: Nat, j: Nat) -> Real:
    return ov(i%140,j%140,i//140,j//140)/qz(j%140) if i//140<j//140 else ov(j%140,i%140,j//140,i//140)/qz(i%140) if j//140<i//140 else (real(1) if i%140 == j%140 else real(0))/qz(j%140)
@table(700)
def zz(i: Nat) -> Real:
    return qc(i%140)*(GG(i,140)+sum(GG(i,140*a) for a in range(5)))
assert psd(700, lambda i,j: (qc(i%140) if i == j else 0)-qc(i%140)*GG(i,j)*qc(j%140)/11+zz(i)*zz(j))

bits = 256
def NS() -> Nat: ...
def al(s: Nat) -> Real: ...
def ce(s: Nat) -> Nat: ...
def nt(f: Nat, s: Nat) -> Nat: ...
def dg(f: Nat, s: Nat) -> Nat: ...
def dz(f: Nat, s: Nat) -> Nat: ...
def off(f: Nat, s: Nat) -> Nat: ...
def ex(s: Nat, m: Nat) -> Nat: ...
def ey(s: Nat, m: Nat) -> Nat: ...
def ez(s: Nat, m: Nat) -> Nat: ...
def rawc(i: Nat, k: Nat) -> Real: ...
def MT() -> Nat: ...
def ix(s: Nat, n: Nat, e: Nat) -> Nat: ...
EE = -2.423424473238333425384922262979920946
@table(6,NS(),MT())
def c0(f: Nat, s: Nat, m: Nat) -> Real:
    return sum(rawc(off(f,s)+m,k) for k in range(5)) if m<nt(f,s) else 0
def sh(i: Nat, e: Nat, a: Nat) -> Nat:
    return i+2 if e == a else i+1 if e == a+1 else i-1 if e == a+2 else i-1-1 if e == a+3 else i
def l1(a: Real, A: Real, i: Real, e: Nat) -> Real:
    return -2*a**2 if e == 0 else 4*a**2*A if e == 1 else -2*a*A*i if e == 2 else -i*(i-1)/2 if e == 3 else a*(2*i+1)-2*a**2*A**2
def lc(s: Nat, i: Nat, j: Nat, e: Nat) -> Real:
    return l1(al(s),NX(ce(s),0),i,e) if e<4 else l1(al(s),NX(ce(s),1),j,e-4) if e<8 else -2*al(s)**2 if e == 8 else al(s)+l1(al(s),NX(ce(s),0),i,4)+l1(al(s),NX(ce(s),1),j,4)
def cT(s: Nat, m: Nat) -> Real:
    return sum(c0(5,s,n)*lc(s,ex(s,n),ey(s,n),e) if ix(s,n,e) == m else 0 for n in range(nt(5,s)) for e in range(10))
def cH(s: Nat, m: Nat) -> Real:
    return sum(c0(a,s,m) for a in range(5))
@table(9,NS(),MT())
def cf(f: Nat, s: Nat, m: Nat) -> Real:
    return (c0(f,s,m) if f<6 else cT(s,m) if f == 7 else cH(s,m) if f == 8 else cT(s,m)-EE*c0(5,s,m)-cH(s,m)) if m<nt(f,s) else 0
assert all(0<al(s) and nt(7,s) == nt(6,s) and nt(8,s) == nt(6,s) for s in range(NS()))
assert all(nt(f,s)<=nt(6,s) for s in range(NS()) for f in range(9))
assert all(ex(s,m)+ey(s,m)+2*ez(s,m)<=dg(f,s) and ez(s,m)<=dz(f,s) for s in range(NS()) for f in range(9) for m in range(nt(f,s)))
assert all(ez(s,n) == 0 and ix(s,n,e)<nt(6,s) and ex(s,ix(s,n,e)) == sh(ex(s,n),e,0) and ey(s,ix(s,n,e)) == sh(ey(s,n),e,4) and ez(s,ix(s,n,e)) == (1 if e == 8 else 0) for s in range(NS()) for n in range(nt(5,s)) for e in range(10))
@table(56,56)
def BB(t: Nat, n: Nat) -> Real:
    return 0 if t<n or 2*n<t else 1 if n == 0 else BB(t-1,n-1)+(t-1)*BB(t-2,n-1)
@table(56,56)
def CH(t: Nat, n: Nat) -> Real:
    return choose(t,n)
@table(5)
def N2(a: Nat) -> Real:
    return NX(a,0)**2+NX(a,1)**2
def pS(f: Nat, g: Nat, s: Nat, t: Nat) -> Real:
    p = al(s)+al(t)
    D = dg(f,s)+dg(g,t)
    Z = dz(f,s)+dz(g,t)
    @table(3)
    def P(k: Nat) -> Real:
        return (al(s)*NX(ce(s),k)+al(t)*NX(ce(t),k))/p
    @table(D+1)
    def hp(i: Nat) -> Real:
        return (2*p)**i
    @table(3,D+1)
    def pp(k: Nat, i: Nat) -> Real:
        return P(k)**i
    @table(3,D+1)
    def G(k: Nat, i: Nat) -> Real:
        return sum(0 if 2*n<i else BB(i,n)*pp(k,2*n-i)*hp(n) for n in range(i+1))
    @table(3,D+1)
    def X(k: Nat, i: Nat) -> Real:
        return G(k,i)/hp(i)
    @table(D+1,D+1,Z+1)
    def M(i: Nat, j: Nat, k: Nat) -> Real:
        return X(0,i)*X(1,j)*X(2,2*k) if i+j+2*k<=D else 0
    return exp(-(al(s)*al(t)/p)*sum((NX(ce(s),k)-NX(ce(t),k))**2 for k in range(3)))*(sqrt(pi/p)**3)*sum(cf(f,s,m)*sum(cf(g,t,n)*M(ex(s,m)+ex(t,n),ey(s,m)+ey(t,n),ez(s,m)+ez(t,n)) for n in range(nt(g,t))) for m in range(nt(f,s)))
def pC(w: Nat, a: Nat, f: Nat, g: Nat, s: Nat, t: Nat) -> Real:
    p = al(s)+al(t)
    D = dg(f,s)+dg(g,t)+2*w
    Z = dz(f,s)+dz(g,t)+w
    @table(3)
    def P(k: Nat) -> Real:
        return (al(s)*NX(ce(s),k)+al(t)*NX(ce(t),k))/p
    @table(D+1)
    def hp(i: Nat) -> Real:
        return (2*p)**i
    @table(3,D+1)
    def pp(k: Nat, i: Nat) -> Real:
        return P(k)**i
    @table(3,D+1)
    def G(k: Nat, i: Nat) -> Real:
        return sum(0 if 2*n<i else BB(i,n)*pp(k,2*n-i)*hp(n) for n in range(i+1))
    @table(3,D+1)
    def dd(k: Nat, i: Nat) -> Real:
        return (P(k)-NX(a,k))**i
    @table(3,D+1,D+1)
    def B(k: Nat, i: Nat, n: Nat) -> Real:
        return 0 if i<n or 2*n<i else BB(i,n)*dd(k,2*n-i)
    @table(3,D+1,D+1)
    def E(k: Nat, i: Nat, n: Nat) -> Real:
        return 0 if i<n else CH(i,n)*G(k,i-n)
    @table(3,D+1,D+1)
    def X(k: Nat, i: Nat, n: Nat) -> Real:
        return sum(E(k,i,n+u)*B(k,n+u,n) for u in range(min(i-n,n)+1))/hp(i) if n<=i and (k<2 or i<=2*Z) else 0
    T = p*((P(0)-NX(a,0))**2+(P(1)-NX(a,1))**2+(P(2)-NX(a,2))**2)
    eT = exp(-T)
    top = boys(D,T)
    @table(D+1)
    def F(n: Nat) -> Real:
        return (-2*p)**n*qm_boys_down(n,D-n,T,eT,top)
    @table(Z+1,D+1)
    def FZ(k: Nat, n: Nat) -> Real:
        return sum(X(2,2*k,u)*F(n+u) for u in range(2*k+1)) if n+2*k<=D else 0
    @table(D+1,Z+1,D+1)
    def U(j: Nat, k: Nat, n: Nat) -> Real:
        return sum(X(1,j,u)*FZ(k,n+u) for u in range(j+1)) if n+j+2*k<=D else 0
    @table(D+1,D+1,Z+1)
    def N(i: Nat, j: Nat, k: Nat) -> Real:
        return sum(X(0,i,u)*U(j,k,u) for u in range(i+1)) if i+j+2*k<=D else 0
    @table(D+1,D+1,Z+1-w)
    def M(i: Nat, j: Nat, k: Nat) -> Real:
        return N(i,j,k) if w == 0 else N(i+2,j,k)+N(i,j+2,k)+N(i,j,k+1)-2*(NX(a,0)*N(i+1,j,k)+NX(a,1)*N(i,j+1,k))+N2(a)*N(i,j,k) if i+j+2*k+2<=D else 0
    return exp(-(al(s)*al(t)/p)*sum((NX(ce(s),k)-NX(ce(t),k))**2 for k in range(3)))*(2*pi/p)*sum(cf(f,s,m)*sum(cf(g,t,n)*M(ex(s,m)+ex(t,n),ey(s,m)+ey(t,n),ez(s,m)+ez(t,n)) for n in range(nt(g,t))) for m in range(nt(f,s)))
def tS(f: Nat) -> Real:
    return sum(pS(f,f,s,s)+2*sum(pS(f,f,s,t) for t in range(s)) for s in range(NS()))
def tX(g: Nat) -> Real:
    return sum(pS(5,g,s,t) for s in range(NS()) for t in range(NS()))
def tC(w: Nat, a: Nat, f: Nat) -> Real:
    return sum(pC(w,a,f,f,s,s)+2*sum(pC(w,a,f,f,s,t) for t in range(s)) for s in range(NS()))

vS = show(tS(5))
vV = show(sum(tC(0,a,5) for a in range(5)))
ve = show(tX(7)-EE*vS-vV)
vd = show(sum(tC(1,a,a) for a in range(5))-2*tX(8)+vV)
vR = show(tS(6))
rep = sum(1/sqrt(sum((NX(a,k)-NX(b,k))**2 for k in range(3))) for a in range(5) for b in range(a))
assert show(vd/0.075+vR/0.11) <= ve
assert tX(7)+2.31125*vS < 1.075*vV
assert 1.3789569957477248071880729312000774 <= EE+rep
assert ve < (1.3789569957477248071963239312000784-rep-EE)*vS
```

The certificate's arrays, by value or by size: NS = 780; MT = 421; al: 780; ce: 780; nt: 9 × 780; dg: 9 × 780; dz: 9 × 780; off: 9 × 780; ex: 780 × 421; ey: 780 × 421; ez: 780 × 421; ix: 780 × 190 × 10; rawc: 167532 × 5.

The calls to `show` printed:

```text
[1.000000000000000000000000 +/- 3e-29]
[3.072053358992448609990515 +/- 3.80e-25]
[8.250985668654111297105542e-21 +/- 4.96e-46]
[4.938110636768253468073226e-22 +/- 3.79e-27]
[1.832722066192874025065141e-22 +/- 9.99e-48]
[8.250258486332311286358940e-21 +/- 5.05e-26]
```

## Proof

Comments that start with `-->` or `/->` are Lean's own output: what is new in the first goal and its hypotheses before the next tactic, apart from very long entries. In them, … is a subterm that hasn't changed since that goal or hypothesis was last shown.

```lean
-- Left out here: 1114 repetitive declarations (Config, unit, unitOf, …, lapOf_of_distances).
section
noncomputable section
open QM Finset Real Numerics
lemma lw_inv : ∀ b<14, ∀ a<14, ∑ i∈range 14, lw i a/6227020800*((i:ℝ)+1)^b = if a=b then 1 else 0 := by
  intro b hb a ha
  --> b : ℕ;  hb : b < 14;  a : ℕ;  ha : a < 14
  interval_cases a <;> simp only [sum_range_succ,sum_range_zero,lw,lw0,lw1,lw2,lw3,lw4,lw5,lw6,lw7,lw8,lw9,lw10,lw11,lw12,lw13,Nat.reduceEqDiff,↓reduceIte] <;> interval_cases b <;> norm_num
lemma rule (c:ℝ) (hc:c≠0) (m:ℕ→ℝ) (μ:Measure ℝ) (w:ℝ→ℝ) (h:∀ a, Integrable (fun x=>x^a*w x) μ ∧ ∫ x,x^a*w x ∂μ=m a) (P:Polynomial ℝ) (hP:P.natDegree<14) :
 Integrable (fun x=>P.eval x*w x) μ ∧ ∫ x,P.eval x*w x ∂μ=∑ i∈range 14,(∑ a∈range 14,lw i a/6227020800*m a*c^a)*P.eval (((i:ℝ)+1)/c) := by
  have e x : P.eval x*w x=∑ b∈range 14,P.coeff b*(x^b*w x) := by simp only [Polynomial.eval_eq_sum_range' hP,sum_mul,mul_assoc]
  have I := fun b (_:b∈range 14)=>(h b).1.const_mul (P.coeff b)
  --> I : ∀ b ∈ range 14, Integrable (fun x => P.coeff b * (x ^ b * w x)) μ
  simp only [e]
  --> ⊢ Integrable (fun x => ∑ b ∈ range 14, P.coeff b * (x ^ b * w x)) μ ∧ ∫ (x : ℝ), ∑ b ∈ range 14, P.coeff b * (x ^ b * w x) ∂μ = …
  refine ⟨integrable_finsetSum _ I,?_⟩
  --> ⊢ ∫ (x : ℝ), ∑ b ∈ range 14, P.coeff b * (x ^ b * w x) ∂μ = ∑ i ∈ range 14, (∑ a ∈ range 14, lw i a / 6227020800 * m a * c ^ a) * Polynomial.eval ((↑i + 1) / c) P
  simp only [integral_finsetSum _ I,integral_const_mul,h,Polynomial.eval_eq_sum_range' hP,mul_sum]
  --> ⊢ ∑ x ∈ range 14, P.coeff x * m x = ∑ x ∈ range 14, ∑ i ∈ range 14, (∑ a ∈ range 14, lw x a / 6227020800 * m a * c ^ a) * (P.coeff i * ((↑x + 1) / c) ^ i)
  rw [sum_comm]; refine sum_congr rfl fun b hb=>?_
  --> b : ℕ;  hb : b ∈ range 14  ⊢ P.coeff b * m b = ∑ x ∈ range 14, … * (P.coeff b * ((↑x + 1) / c) ^ b)
  trans ∑ a∈range 14,(∑ i∈range 14,lw i a/6227020800*((i:ℝ)+1)^b)*(P.coeff b*m a*c^a/c^b)
  --> ⊢ P.coeff b * m b = ∑ a ∈ range 14, (∑ i ∈ range 14, lw i a / 6227020800 * (↑i + 1) ^ b) * (P.coeff b * m a * c ^ a / c ^ b)
  · rw [sum_congr rfl fun a ha=>by rw [lw_inv b (mem_range.1 hb) a (mem_range.1 ha)]]
    --> ⊢ P.coeff b * m b = ∑ a ∈ range 14, (if a = b then 1 else 0) * (P.coeff b * m a * c ^ a / c ^ b)
    simp [mem_range.1 hb,hc]
  --> ⊢ ∑ a ∈ range 14, (∑ i ∈ range 14, lw i a / 6227020800 * (↑i + 1) ^ b) * (P.coeff b * m a * c ^ a / c ^ b) = …
  simp only [sum_mul]; rw [sum_comm]; refine sum_congr rfl fun i _=>sum_congr rfl fun a _=>?_
  --> i : ℕ;  x✝¹ : i ∈ range 14;  a : ℕ;  x✝ : a ∈ range 14
  --> ⊢ lw i a / 6227020800 * (↑i + 1) ^ b * (P.coeff b * m a * c ^ a / c ^ b) = lw i a / 6227020800 * m a * c ^ a * (P.coeff b * ((↑i + 1) / c) ^ b)
  rw [div_pow]; /-> ⊢ … = lw i a / 6227020800 * m a * c ^ a * (P.coeff b * ((↑i + 1) ^ b / c ^ b)) -/ ring
lemma mx_ok {p:ℝ} (hp:0<p) (a:ℕ) : IntegrableOn (fun x=>x^a*exp (-p*x)) (Set.Ioi 1) ∧ ∫ x in Set.Ioi 1,x^a*exp (-p*x)=mx p a := by
  have I (a:ℕ) : IntegrableOn (fun x=>x^a*exp (-p*x)) (Set.Ioi 1) := by
    have := integrableOn_rpow_mul_exp_neg_mul_rpow (s:=a) (p:=1) (b:=p) (by linarith [a.cast_nonneg (α:=ℝ)]) (by norm_num) hp
    --> this : IntegrableOn (fun x => x ^ ↑a * rexp (-p * x ^ 1)) (Set.Ioi 0) volume
    simpa using this.mono_set (Set.Ioi_subset_Ioi zero_le_one)
  refine ⟨I a,?_⟩
  --> ⊢ ∫ (x : ℝ) in Set.Ioi 1, x ^ a * rexp (-p * x) = mx p a
  have k (a:ℕ) := integral_Ioi_of_hasDerivAt_of_tendsto' (a:=1) (m:=0) (f:=fun x=>x^a*exp (-p*x)) (f':=fun x=>a*(x^(a-1)*exp (-p*x))-p*(x^a*exp (-p*x)))
    (fun x _=>((hasDerivAt_pow a x).fun_mul ((hasDerivAt_id' x).const_mul (-p)).exp).congr_deriv (by ring)) (((I _).const_mul _).sub ((I _).const_mul _)) (by simpa using tendsto_rpow_mul_exp_neg_mul_atTop_nhds_zero a p hp)
  --> k : ∀ (a : ℕ), ∫ (x : ℝ) in Set.Ioi 1, ↑a * (x ^ (a - 1) * rexp (-p * x)) - p * (x ^ a * rexp (-p * x)) = 0 - 1 ^ a * rexp (-p * 1)
  induction a using Nat.strong_induction_on with | _ a ih =>
  --> ih : ∀ m < a, ∫ (x : ℝ) in Set.Ioi 1, x ^ m * rexp (-p * x) = mx p m
  have k := k a
  --> k : ∫ (x : ℝ) in Set.Ioi 1, ↑a * (x ^ (a - 1) * rexp (-p * x)) - p * (x ^ a * rexp (-p * x)) = 0 - 1 ^ a * rexp (-p * 1)
  rw [integral_sub ((I _).const_mul _) ((I _).const_mul _),integral_const_mul,integral_const_mul] at k
  --> k : (↑a * ∫ (a_1 : ℝ) in Set.Ioi 1, a_1 ^ (a - 1) * rexp (-p * a_1)) - p * ∫ (a_1 : ℝ) in Set.Ioi 1, a_1 ^ a * rexp (-p * a_1) = 0 - 1 ^ a * rexp (-p * 1)
  simp only [one_pow,mul_one] at k
  --> k : … = 0 - 1 * rexp (-p)
  rw [mx]; split_ifs with h <;> rw [eq_div_iff hp.ne']
  --> h : a = 0  ⊢ (∫ (x : ℝ) in Set.Ioi 1, x ^ a * rexp (-p * x)) * p = rexp (-p)
  · subst h; push_cast at k; /-> ih : ∀ m < 0, ∫ (x : ℝ) in Set.Ioi 1, x ^ m * rexp (-p * x) = mx p m;  k : (0 * ∫ (a : ℝ) in Set.Ioi 1, a ^ 0 * rexp (-p * a)) - p * ∫ (a : ℝ) in Set.Ioi 1, a ^ 0 * rexp (-p * a) = 0 - 1 * rexp (-p)  ⊢ (∫ (x : ℝ) in Set.Ioi 1, x ^ 0 * rexp (-p * x)) * p = rexp (-p) -/ linarith
  --> h : ¬a = 0  ⊢ (∫ (x : ℝ) in Set.Ioi 1, x ^ a * rexp (-p * x)) * p = rexp (-p) + ↑a * mx p (a - 1)
  · rw [←ih _ (by omega)]; /-> ⊢ … = rexp (-p) + ↑a * ∫ (x : ℝ) in Set.Ioi 1, x ^ (a - 1) * rexp (-p * x) -/ linarith
abbrev R3 := (ℝ×ℝ)×ℝ
def dom : Set R3 := (Set.Ioi 1 ×ˢ Set.Ioo (-1) 1) ×ˢ Set.Ioo (-π) π
def rho (q:ℝ×ℝ) := √((q.1^2-1)*(1-q.2^2))
inductive Deg (n:ℕ) : (R3→ℝ)→Prop
 | gen (P Q:Polynomial ℝ) (k:ℕ) (m:ℤ) (t:ℝ) : P.natDegree+k≤n → Q.natDegree+k≤n → (m.natAbs≤k ∧ (m+k)%2=0) → Deg n fun q=>P.eval q.1.1*Q.eval q.1.2*rho q.1^k*cos (m*q.2+t)
 | add {f g} : Deg n f → Deg n g → Deg n fun q=>f q+g q
namespace Deg
variable {n m:ℕ} {f g:R3→ℝ}
lemma eq (h:Deg n f) (e:∀ q,f q=g q) : Deg n g := funext e ▸ h
lemma le (h:Deg n f) (e:n≤ m) : Deg m f := by
  induction h with
  --> e : n ≤ m✝;  P Q : Polynomial ℝ;  k : ℕ;  m : ℤ;  t : ℝ;  a : P.natDegree + k ≤ n
  --> b : Q.natDegree + k ≤ n;  c : m.natAbs ≤ k ∧ (m + ↑k) % 2 = 0
  --> ⊢ Deg m✝ fun q => Polynomial.eval q.1.1 P * Polynomial.eval q.1.2 Q * rho q.1 ^ k * cos (↑m * q.2 + t)
  | gen P Q k m t a b c => exact gen _ _ _ _ _ (by omega) (by omega) c
  --> a✝¹ : Deg n f✝;  a✝ : Deg n g✝;  a : Deg m f✝;  b : Deg m g✝  ⊢ Deg m fun q => f✝ q + g✝ q
  | add _ _ a b => exact a.add b
lemma c (c:ℝ) : Deg n fun _=>c := (gen (.C c) 1 0 0 0 (by simp) (by simp) (by simp)).eq (by simp)
lemma mul (h:Deg n f) (h':Deg m g) : Deg (n+m) fun q=>f q*g q := by
  induction h with
  --> a✝¹ : Deg n f✝;  a✝ : Deg n g✝;  a : Deg (n + m) fun q => f✝ q * g q
  --> b : Deg (n + m) fun q => g✝ q * g q  ⊢ Deg (n + m) fun q => (fun q => f✝ q + g✝ q) q * g q
  | add _ _ a b => exact (a.add b).eq fun _=>by ring
  | gen P Q k u t a b c =>
  --> P Q : Polynomial ℝ;  k : ℕ;  u : ℤ;  t : ℝ;  a : P.natDegree + k ≤ n;  b : Q.natDegree + k ≤ n
  --> c : u.natAbs ≤ k ∧ (u + ↑k) % 2 = 0
  --> ⊢ Deg (n + m) fun q => (fun q => Polynomial.eval q.1.1 P * Polynomial.eval q.1.2 Q * rho q.1 ^ k * cos (↑u * q.2 + t)) q * g q
  induction h' with
  --> a✝¹ : Deg m f✝;  a✝ : Deg m g✝
  --> a : Deg (n + m) fun q => (fun q => Polynomial.eval q.1.1 P * Polynomial.eval q.1.2 Q * rho q.1 ^ k * cos (↑u * q.2 + t)) q * f✝ q
  --> b : Deg (n + m) fun q => (fun q => Polynomial.eval q.1.1 P * Polynomial.eval q.1.2 Q * rho q.1 ^ k * cos (↑u * q.2 + t)) q * g✝ q
  --> ⊢ Deg (n + m) fun q => … * (fun q => f✝ q + g✝ q) q
  | add _ _ a b => exact (a.add b).eq fun _=>by ring
  | gen R S l v s d e f =>
  --> R S : Polynomial ℝ;  l : ℕ;  v : ℤ;  s : ℝ;  d : R.natDegree + l ≤ m;  e : S.natDegree + l ≤ m
  --> f : v.natAbs ≤ l ∧ (v + ↑l) % 2 = 0
  --> ⊢ Deg (n + m) fun q => … * (fun q => Polynomial.eval q.1.1 R * Polynomial.eval q.1.2 S * rho q.1 ^ l * cos (↑v * q.2 + s)) q
  have := Polynomial.natDegree_mul_le (p:=P) (q:=R)
  --> this : (P * R).natDegree ≤ P.natDegree + R.natDegree
  have := Polynomial.natDegree_mul_le (p:=Q) (q:=S)
  --> this : (Q * S).natDegree ≤ Q.natDegree + S.natDegree
  have := Polynomial.natDegree_C_mul_le (1/2) (P*R)
  --> this : (Polynomial.C (1 / 2) * (P * R)).natDegree ≤ (P * R).natDegree
  refine ((gen (.C (1/2)*(P*R)) (Q*S) (k+l) (u+v) (t+s) (by omega) (by omega) (by omega)).add (gen (.C (1/2)*(P*R)) (Q*S) (k+l) (u-v) (t-s) (by omega) (by omega) (by omega))).eq fun q=>?_
  --> q : R3
  --> ⊢ Polynomial.eval q.1.1 (Polynomial.C (1 / 2) * (P * R)) * Polynomial.eval q.1.2 (Q * S) * rho q.1 ^ (k + l) * cos (↑(u + v) * q.2 + (t + s)) + Polynomial.eval q.1.1 (Polynomial.C (1 / 2) * (P * R)) * Polynomial.eval q.1.2 (Q * S) * rho q.1 ^ (k + l) * cos (↑(u - v) * q.2 + (t - s)) = …
  rw [show ↑(u+v)*q.2+(t+s)=(u*q.2+t)+(v*q.2+s) by push_cast;ring,show ↑(u-v)*q.2+(t-s)=(u*q.2+t)-(v*q.2+s) by push_cast;ring,cos_add,cos_sub]
  --> ⊢ … * (cos (↑u * q.2 + t) * cos (↑v * q.2 + s) - sin (↑u * q.2 + t) * sin (↑v * q.2 + s)) + … * (cos (↑u * q.2 + t) * cos (↑v * q.2 + s) + sin (↑u * q.2 + t) * sin (↑v * q.2 + s)) = …
  simp only [Polynomial.eval_mul,Polynomial.eval_C]; /-> ⊢ 1 / 2 * (Polynomial.eval q.1.1 P * Polynomial.eval q.1.1 R) * (Polynomial.eval q.1.2 Q * Polynomial.eval q.1.2 S) * rho q.1 ^ (k + l) * … + 1 / 2 * (Polynomial.eval q.1.1 P * Polynomial.eval q.1.1 R) * (Polynomial.eval q.1.2 Q * Polynomial.eval q.1.2 S) * rho q.1 ^ (k + l) * … = … * (… * cos (↑v * q.2 + s)) -/ ring
lemma cm (h:Deg n f) (a:ℝ) : Deg n fun q=>a*f q := ((c (n:=0) a).mul h).le (by omega)
lemma pow (h:Deg 1 f) : ∀ n,Deg n fun q=>f q^n
 | 0 => (c 1).eq (by simp)
 | n+1 => ((h.pow n).mul h).eq fun _=>by ring
lemma sum (F:ℕ→R3→ℝ) (h:∀ i< m,Deg n (F i)) : Deg n fun q=>∑ i∈range m,F i q := by
  induction m with
  --> h : ∀ i < 0, Deg n (F i)  ⊢ Deg n fun q => ∑ i ∈ range 0, F i q
  | zero => exact (c 0).eq (by simp)
  --> i : (∀ i < m, Deg n (F i)) → Deg n fun q => ∑ i ∈ range m, F i q;  h : ∀ i < m + 1, Deg n (F i)
  --> ⊢ Deg n fun q => ∑ i ∈ range (m + 1), F i q
  | succ m i => simp only [sum_range_succ]; /-> ⊢ Deg n fun q => ∑ i ∈ range m, F i q + F m q -/ exact (i fun j _=>h j (by omega)).add (h m (by omega))
lemma x : Deg 1 fun q=>q.1.1 := (gen .X 1 0 0 0 (by simp) (by simp) (by simp)).eq (by simp)
lemma y : Deg 1 fun q=>q.1.2 := (gen 1 .X 0 0 0 (by simp) (by simp) (by simp)).eq (by simp)
lemma xy : Deg 1 fun q=>q.1.1*q.1.2 := (gen .X .X 0 0 0 (by simp) (by simp) (by simp)).eq (by simp)
lemma u : Deg 1 fun q=>rho q.1*cos q.2 := (gen 1 1 1 1 0 (by simp) (by simp) (by simp)).eq (by simp)
lemma v : Deg 1 fun q=>rho q.1*sin q.2 := (gen 1 (-1) 1 1 (π/2) (by simp) (by simp) (by simp)).eq (by simp [cos_add])
end Deg
lemma cossum (m:ℤ) (h:m≠0) (h2:m.natAbs<14) (t:ℝ) : ∑ k∈range 14,cos (m*(k*π/7)+t)=0 := by
  have s : 2*sin (m*π/14)≠0 := by
    refine mul_ne_zero two_ne_zero (sin_ne_zero_iff.2 fun n e=>?_)
    --> n : ℤ;  e : ↑n * π = ↑m * π / 14  ⊢ False
    have : (m:ℝ)=14*n := mul_right_cancel₀ pi_ne_zero (by linarith)
    have : m=14*n := by exact_mod_cast this
    omega
  apply mul_left_cancel₀ s
  --> ⊢ 2 * sin (↑m * π / 14) * ∑ k ∈ range 14, cos (↑m * (↑k * π / 7) + t) = 2 * sin (↑m * π / 14) * 0
  let F (k:ℕ) := sin (m*(k*π/7)+t-m*π/14)
  trans ∑ k∈range 14,(F (k+1)-F k)
  --> ⊢ 2 * sin (↑m * π / 14) * ∑ k ∈ range 14, cos (↑m * (↑k * π / 7) + t) = ∑ k ∈ range 14, (F (k + 1) - F k)
  · rw [mul_sum]; congr! 1; simp only [F,sin_sub_sin]; push_cast; /-> x✝ : ℕ;  a✝ : x✝ ∈ range 14  ⊢ 2 * sin (↑m * π / 14) * cos (↑m * (↑x✝ * π / 7) + t) = 2 * sin ((↑m * ((↑x✝ + 1) * π / 7) + t - ↑m * π / 14 - (↑m * (↑x✝ * π / 7) + t - ↑m * π / 14)) / 2) * cos ((↑m * ((↑x✝ + 1) * π / 7) + t - ↑m * π / 14 + (↑m * (↑x✝ * π / 7) + t - ↑m * π / 14)) / 2) -/ ring_nf
  --> ⊢ ∑ k ∈ range 14, (F (k + 1) - F k) = 2 * sin (↑m * π / 14) * 0
  rw [sum_range_sub,mul_zero,sub_eq_zero]
  --> ⊢ F 14 = F 0
  refine Eq.trans ?_ (sin_add_int_mul_two_pi _ m)
  --> ⊢ F 14 = sin (↑m * (↑0 * π / 7) + t - ↑m * π / 14 + ↑m * (2 * π))
  simp only [F]; congr 1; push_cast; /-> ⊢ ↑m * (14 * π / 7) + t - ↑m * π / 14 = ↑m * (0 * π / 7) + t - ↑m * π / 14 + ↑m * (2 * π) -/ ring
def cub (p:ℝ) (f:R3→ℝ) := ∑ i∈range 14,∑ j∈range 14,wx p i*wy j*(π/7)*∑ k∈range 14,f (((i:ℝ)+1,(j+1)/14),k*π/7)
lemma Deg.int {p:ℝ} (hp:0<p) {f} (h:Deg 13 f) : IntegrableOn (fun q=>f q*exp (-p*q.1.1)) dom ∧ ∫ q in dom,f q*exp (-p*q.1.1)=cub p f := by
  induction h with
  | add _ _ a b =>
    --> a✝¹ : Deg 13 f✝;  a✝ : Deg 13 g✝
    --> a : IntegrableOn (fun q => f✝ q * rexp (-p * q.1.1)) dom volume ∧ ∫ (q : R3) in dom, f✝ q * rexp (-p * q.1.1) = cub p f✝
    --> b : IntegrableOn (fun q => g✝ q * rexp (-p * q.1.1)) dom volume ∧ ∫ (q : R3) in dom, g✝ q * rexp (-p * q.1.1) = cub p g✝
    --> ⊢ IntegrableOn (fun q => (fun q => f✝ q + g✝ q) q * rexp (-p * q.1.1)) dom volume ∧ ∫ (q : R3) in dom, (fun q => f✝ q + g✝ q) q * rexp (-p * q.1.1) = cub p fun q => f✝ q + g✝ q
    simp only [add_mul]; refine ⟨a.1.add b.1,?_⟩
    --> ⊢ ∫ (q : R3) in dom, f✝ q * rexp (-p * q.1.1) + g✝ q * rexp (-p * q.1.1) = cub p fun q => f✝ q + g✝ q
    rw [integral_add a.1 b.1,a.2,b.2]; /-> ⊢ cub p f✝ + cub p g✝ = cub p fun q => f✝ q + g✝ q -/ simp only [cub,sum_add_distrib,mul_add]
  | gen P Q k m t a b c =>
  --> P Q : Polynomial ℝ;  k : ℕ;  m : ℤ;  t : ℝ;  a : P.natDegree + k ≤ 13;  b : Q.natDegree + k ≤ 13
  --> c : m.natAbs ≤ k ∧ (m + ↑k) % 2 = 0
  --> ⊢ IntegrableOn (fun q => (fun q => Polynomial.eval q.1.1 P * Polynomial.eval q.1.2 Q * rho q.1 ^ k * cos (↑m * q.2 + t)) q * rexp (-p * q.1.1)) dom volume ∧ ∫ (q : R3) in dom, (fun q => Polynomial.eval q.1.1 P * Polynomial.eval q.1.2 Q * rho q.1 ^ k * cos (↑m * q.2 + t)) q * rexp (-p * q.1.1) = cub p fun q => Polynomial.eval q.1.1 P * Polynomial.eval q.1.2 Q * rho q.1 ^ k * cos (↑m * q.2 + t)
  have md : MeasurableSet (Set.Ioi (1:ℝ) ×ˢ Set.Ioo (-1:ℝ) 1) := by measurability
  have sp (q:ℝ×ℝ) (h1:1≤q.1) (h2: -1≤q.2) (h3:q.2≤1) (n:ℕ) : rho q^(2*n)=(q.1^2-1)^n*(1-q.2^2)^n := by
    rw [pow_mul,rho,sq_sqrt (mul_nonneg (by nlinarith) (by nlinarith)),mul_pow]
  have ci {g:ℝ→ℝ} (h:Continuous g) (a b:ℝ) : IntegrableOn g (Set.Ioo a b) := h.integrableOn_Icc.mono_set Set.Ioo_subset_Icc_self
  have ip (P:Polynomial ℝ) : IntegrableOn (fun x=>P.eval x*exp (-p*x)) (Set.Ioi 1) := by
    simp only [Polynomial.eval_eq_sum_range,sum_mul,mul_assoc]
    --> ⊢ IntegrableOn (fun x => ∑ x_1 ∈ range (P.natDegree + 1), P.coeff x_1 * (x ^ x_1 * rexp (-p * x))) (Set.Ioi 1) volume
    exact integrable_finsetSum _ fun i _=>(mx_ok hp i).1.const_mul _
  let A x := P.eval x*√(x^2-1)^k*exp (-p*x)
  let B x := Q.eval x*√(1-x^2)^k
  have iA : IntegrableOn A (Set.Ioi 1) := by
    refine Integrable.mono (ip (P*.X^k)) (Continuous.aestronglyMeasurable (by fun_prop)) (.of_forall fun x=>?_)
    --> x : ℝ  ⊢ ‖A x‖ ≤ ‖Polynomial.eval x (P * Polynomial.X ^ k) * rexp (-p * x)‖
    simp [A,abs_of_nonneg (sqrt_nonneg _)]
    --> ⊢ |Polynomial.eval x P| * √(x ^ 2 - 1) ^ k * rexp (-(p * x)) ≤ |Polynomial.eval x P| * |x| ^ k * rexp (-(p * x))
    gcongr; rw [←sqrt_sq_eq_abs]; gcongr; /-> ⊢ x ^ 2 - 1 ≤ x ^ 2 -/ linarith
  refine ⟨?_,?_⟩
  --> ⊢ IntegrableOn (fun q => (fun q => Polynomial.eval q.1.1 P * Polynomial.eval q.1.2 Q * rho q.1 ^ k * cos (↑m * q.2 + t)) q * rexp (-p * q.1.1)) dom volume
  · have := (iA.mul_prod (ci (g:=B) (by fun_prop) (-1) 1)).mul_prod (ci (g:=fun x=>cos (m*x+t)) (by fun_prop) (-π) π)
    --> this : Integrable (fun z => A z.1.1 * B z.1.2 * cos (↑m * z.2 + t)) (((volume.restrict (Set.Ioi 1)).prod (volume.restrict (Set.Ioo (-1) 1))).prod (volume.restrict (Set.Ioo (-π) π)))
    simp only [Measure.prod_restrict] at this
    --> this : Integrable … (((volume.prod volume).prod volume).restrict ((Set.Ioi 1 ×ˢ Set.Ioo (-1) 1) ×ˢ Set.Ioo (-π) π))
    refine IntegrableOn.congr_fun this (fun q hq=>?_) (md.prod measurableSet_Ioo)
    --> q : R3;  hq : q ∈ dom  ⊢ A q.1.1 * B q.1.2 * cos (↑m * q.2 + t) = …
    have : 1<q.1.1 := hq.1.1
    simp only [A,B,rho]; rw [sqrt_mul (by nlinarith)]; /-> ⊢ Polynomial.eval q.1.1 P * √(q.1.1 ^ 2 - 1) ^ k * rexp (-p * q.1.1) * (Polynomial.eval q.1.2 Q * √(1 - q.1.2 ^ 2) ^ k) * cos (↑m * q.2 + t) = … * (√(q.1.1 ^ 2 - 1) * √(1 - q.1.2 ^ 2)) ^ k * cos (↑m * q.2 + t) * rexp (-p * q.1.1) -/ ring
  --> ⊢ ∫ (q : R3) in dom, (fun q => Polynomial.eval q.1.1 P * Polynomial.eval q.1.2 Q * rho q.1 ^ k * cos (↑m * q.2 + t)) q * rexp (-p * q.1.1) = cub p fun q => Polynomial.eval q.1.1 P * Polynomial.eval q.1.2 Q * rho q.1 ^ k * cos (↑m * q.2 + t)
  trans (∫ q in Set.Ioi 1 ×ˢ Set.Ioo (-1) 1,P.eval q.1*Q.eval q.2*rho q^k*exp (-p*q.1))*∫ x in Set.Ioo (-π) π,cos (m*x+t)
  --> ⊢ … = (∫ (q : ℝ × ℝ) in Set.Ioi 1 ×ˢ Set.Ioo (-1) 1, Polynomial.eval q.1 P * Polynomial.eval q.2 Q * rho q ^ k * rexp (-p * q.1)) * ∫ (x : ℝ) in Set.Ioo (-π) π, cos (↑m * x + t)
  · rw [←setIntegral_prod_mul]; /-> ⊢ … = ∫ (z : (ℝ × ℝ) × ℝ) in (Set.Ioi 1 ×ˢ Set.Ioo (-1) 1) ×ˢ Set.Ioo (-π) π, Polynomial.eval z.1.1 P * Polynomial.eval z.1.2 Q * rho z.1 ^ k * rexp (-p * z.1.1) * cos (↑m * z.2 + t) ∂volume.prod volume -/ exact integral_congr_ae (.of_forall fun q=>by ring)
  --> ⊢ (∫ (q : ℝ × ℝ) in Set.Ioi 1 ×ˢ Set.Ioo (-1) 1, Polynomial.eval q.1 P * Polynomial.eval q.2 Q * rho q ^ k * rexp (-p * q.1)) * ∫ (x : ℝ) in Set.Ioo (-π) π, cos (↑m * x + t) = …
  by_cases h:m=0
  swap
  --> h : ¬m = 0
  · have : ∫ x in Set.Ioo (-π) π,cos (m*x+t)=0 := by
      rw [←integral_Ioc_eq_integral_Ioo,←intervalIntegral.integral_of_le (by linarith [pi_pos]),intervalIntegral.integral_comp_mul_add cos (by exact_mod_cast h)]
      --> ⊢ (↑m)⁻¹ • ∫ (x : ℝ) in ↑m * -π + t..↑m * π + t, cos x = 0
      simp [sin_add]
    simp only [this,cub,←mul_sum,cossum m h (by omega),mul_zero,sum_const_zero]
  --> h : m = 0
  subst h
  --> c : Int.natAbs 0 ≤ k ∧ (0 + ↑k) % 2 = 0
  --> ⊢ … * ∫ (x : ℝ) in Set.Ioo (-π) π, cos (↑0 * x + t) = cub p fun q => … * cos (↑0 * q.2 + t)
  obtain ⟨n,rfl⟩ : ∃ n,k=2*n := ⟨k/2,by omega⟩
  --> ⊢ (∫ (q : ℝ × ℝ) in Set.Ioi 1 ×ˢ Set.Ioo (-1) 1, … * rho q ^ (2 * n) * rexp (-p * q.1)) * … = cub p fun q => … * rho q.1 ^ (2 * n) * cos (↑0 * q.2 + t)
  have dd (P R:Polynomial ℝ) (h:P.natDegree+2*n≤13) (r:R.natDegree≤2) : (P*R^n).natDegree<14 := by
    have := Polynomial.natDegree_mul_le (p:=P) (q:=R^n)
    --> this : (P * R ^ n).natDegree ≤ P.natDegree + (R ^ n).natDegree
    have := Polynomial.natDegree_pow_le_of_le n r
    --> this : (R ^ n).natDegree ≤ n * 2
    omega
  have X := (rule 1 one_ne_zero (mx p) _ _ (mx_ok hp) _ (dd P (.X^2-1) a (by compute_degree))).2
  --> X : ∫ (x : ℝ) in Set.Ioi 1, Polynomial.eval x (P * (Polynomial.X ^ 2 - 1) ^ n) * rexp (-p * x) ∂volume = ∑ i ∈ range 14, (∑ a ∈ range 14, lw i a / 6227020800 * mx p a * 1 ^ a) * Polynomial.eval ((↑i + 1) / 1) (P * (Polynomial.X ^ 2 - 1) ^ n)
  have Y := (rule 14 (by norm_num) (fun a=>(1-(-1)^(a+1))/(a+1)) (volume.restrict (Set.Ioo (-1) 1)) (fun _=>1) (fun a=>⟨ci (by fun_prop) _ _,by
    --> a : ℕ  ⊢ ∫ (x : ℝ) in Set.Ioo (-1) 1, x ^ a * 1 ∂volume = (1 - (-1) ^ (a + 1)) / (↑a + 1)
    rw [←integral_Ioc_eq_integral_Ioo,←intervalIntegral.integral_of_le (by norm_num)]; simp⟩) _ (dd Q (1-.X^2) b (by compute_degree))).2
  --> Y : ∫ (x : ℝ) in Set.Ioo (-1) 1, Polynomial.eval x (Q * (1 - Polynomial.X ^ 2) ^ n) * 1 ∂volume = ∑ i ∈ range 14, (∑ a ∈ range 14, lw i a / 6227020800 * ((1 - (-1) ^ (a + 1)) / (↑a + 1)) * 14 ^ a) * Polynomial.eval ((↑i + 1) / 14) (Q * (1 - Polynomial.X ^ 2) ^ n)
  have Z := congrArg₂ (·*·) X Y
  beta_reduce at Z
  rw [←setIntegral_prod_mul] at Z
  rw [Eq.trans (setIntegral_congr_fun (μ:=volume) (f:=fun q=>P.eval q.1*Q.eval q.2*rho q^(2*n)*exp (-p*q.1)) md fun q hq=>by simp [sp q (le_of_lt hq.1) hq.2.1.le hq.2.2.le]; ring) Z,sum_mul_sum,sum_mul]
  --> ⊢ ∑ i ∈ range 14, (∑ j ∈ range 14, (∑ a ∈ range 14, lw i a / 6227020800 * mx p a * 1 ^ a) * Polynomial.eval ((↑i + 1) / 1) (P * (Polynomial.X ^ 2 - 1) ^ n) * ((∑ a ∈ range 14, lw j a / 6227020800 * ((1 - (-1) ^ (a + 1)) / (↑a + 1)) * 14 ^ a) * Polynomial.eval ((↑j + 1) / 14) (Q * (1 - Polynomial.X ^ 2) ^ n))) * … = …
  refine sum_congr rfl fun i _=>?_
  --> i : ℕ;  x✝ : i ∈ range 14
  --> ⊢ … = ∑ j ∈ range 14, wx p i * wy j * (π / 7) * ∑ k ∈ range 14, (fun q => …) ((↑i + 1, (↑j + 1) / 14), ↑k * π / 7)
  rw [sum_mul]; refine sum_congr rfl fun j hj=>?_
  --> j : ℕ;  hj : j ∈ range 14  ⊢ (long)
  have : (j:ℝ)+1≤14 := by exact_mod_cast mem_range.1 hj
  have := sp ((i:ℝ)+1,(j+1)/14) (by simp) (by dsimp;linarith [j.cast_nonneg (α:=ℝ)]) (by dsimp;linarith) n
  --> this : rho (↑i + 1, (↑j + 1) / 14) ^ (2 * n) = ((↑i + 1, (↑j + 1) / 14).1 ^ 2 - 1) ^ n * (1 - (↑i + 1, (↑j + 1) / 14).2 ^ 2) ^ n
  --> ⊢ (long)
  simp [this,wx,wy,pi_pos.le]; ring
end
end

-- Module Gap
def Gap.Facts : Prop :=
  (Numerics.psd (700 : ℕ) fun «i» «j» : ℕ => (((if («i» = «j») then (Numerics.«qc» («i» % (140 : ℕ))) else (0 : ℝ)) - ((((Numerics.«qc» («i» % (140 : ℕ))) * (Numerics.«GG» «i» «j»)) * (Numerics.«qc» («j» % (140 : ℕ)))) / (11 : ℝ))) + ((Numerics.«zz» «i») * (Numerics.«zz» «j»)))) ∧
  True
section
noncomputable section
open QM Finset Real Numerics
set_option maxHeartbeats 1000000
def nuc (a:ℕ) : Space := !₂[NX a 0,NX a 1,NX a 2]
def qn (i:ℕ) : ℕ×ℤ×ℕ := (ql i,qk i-ql i,qj i)
lemma qim : (range 140).image qn=hydrogenShells 7 := by decide +kernel
lemma qinj : ∀ i<140,∀ j<140,qn i=qn j ↔ i=j := by decide +kernel
lemma qb : ∀ i<140,qk i≤2*ql i ∧ ql i+qj i≤6 := by decide +kernel
lemma qmem {i} (h:i<140) : qn i∈hydrogenShells 7 := qim ▸ mem_image_of_mem _ (mem_range.2 h)
def St (a u:ℕ) (x:Space) := sturmian 2.15 (qn u) (x-nuc a)
lemma St_t (a) {u} (h:u<140) : Trial (St a u) := (trial_sturmian (by norm_num) (qmem h)).comp (Proper.id.sub_const _)
lemma leg_eq (m z s j) : leg m z s j=legendreFactor m z s j := by
  induction j using Nat.twoStepInduction with
  --> ⊢ leg m z s 0 = legendreFactor m z s 0
  | zero => simp [leg,legendreFactor]
  --> ⊢ leg m z s 1 = legendreFactor m z s 1
  | one => rw [leg]; /-> ⊢ (if 1 = 0 then ∏ i ∈ range m, (2 * ↑i + 1) else if 1 = 1 then (2 * ↑m + 1) * z * leg m z s (1 - 1) else ((2 * ↑1 + 2 * ↑m - 1) * z * leg m z s (1 - 1) - (↑1 + 2 * ↑m - 1) * s * leg m z s (1 - 2)) / ↑1) = legendreFactor m z s 1 -/ simp [leg,legendreFactor]
  --> a : leg m z s j = legendreFactor m z s j;  b : leg m z s (j + 1) = legendreFactor m z s (j + 1)
  --> ⊢ leg m z s (j + 2) = legendreFactor m z s (j + 2)
  | more j a b => rw [leg,legendreFactor]; simp [a,b]; /-> ⊢ ((2 * (↑j + 2) + 2 * ↑m - 1) * z * legendreFactor m z s (j + 1) - (↑j + 2 + 2 * ↑m - 1) * s * legendreFactor m z s j) / (↑j + 2) = ((2 * ↑j + 2 * ↑m + 3) * z * legendreFactor m z s (j + 1) - (↑j + 2 * ↑m + 1) * s * legendreFactor m z s j) / (↑j + 2) -/ ring
lemma pla_eq (m u v x y) : pla m u v x y=((⟨u,v⟩:ℂ)*(x+y*Complex.I)^m).re := by
  induction m generalizing u v with
  --> ⊢ pla 0 u v x y = ({ re := u, im := v } * (↑x + ↑y * Complex.I) ^ 0).re
  | zero => simp [pla]
  | succ m i =>
    --> i : ∀ (u v : ℝ), pla m u v x y = ({ re := u, im := v } * (↑x + ↑y * Complex.I) ^ m).re
    --> ⊢ pla (m + 1) u v x y = ({ re := u, im := v } * (↑x + ↑y * Complex.I) ^ (m + 1)).re
    rw [pla,if_neg (by omega),Nat.add_sub_cancel,i,pow_succ',←mul_assoc]; congr 2; /-> ⊢ { re := u * x - v * y, im := u * y + v * x } = { re := u, im := v } * (↑x + ↑y * Complex.I) -/ apply Complex.ext <;> simp
lemma stp_eq {u} (h:u<140) (x:Space) : sturmian 2.15 (qn u) x=stp (ql u) (qk u) (qj u) (x 0) (x 1) (x 2) ‖x‖*exp (-2.15*‖x‖) := by
  rw [qn,sturmian_eq (by have := qb u h; simp; /-> this : qk u ≤ 2 * ql u ∧ ql u + qj u ≤ 6  ⊢ ↑(qk u) ≤ ↑(ql u) + ↑(ql u) -/ omega)]
  --> ⊢ (2 * 2.15) ^ (ql u + 1) * √(↑(qj u).factorial / ↑(qj u + 2 * ql u + 1).factorial) * laguerre (qj u) (2 * ql u + 1) (2 * 2.15 * ‖x‖) * solidHarmonic (ql u) (↑(qk u) - ↑(ql u)) x * rexp (-2.15 * ‖x‖) = …
  generalize ql u=l; generalize qk u=k
  --> l k : ℕ
  --> ⊢ (2 * 2.15) ^ (l + 1) * √(↑(qj u).factorial / ↑(qj u + 2 * l + 1).factorial) * laguerre (qj u) (2 * l + 1) (2 * 2.15 * ‖x‖) * solidHarmonic l (↑k - ↑l) x * rexp (-2.15 * ‖x‖) = stp l k (qj u) (x.ofLp 0) (x.ofLp 1) (x.ofLp 2) ‖x‖ * rexp (-2.15 * ‖x‖)
  have a : ((k:ℤ)-l).natAbs=k-l+(l-k) := by omega
  have b : (⟨if l≤k then 1 else 0,if l≤k then 0 else -1⟩:ℂ)=if l≤k then 1 else -Complex.I := by split_ifs <;> apply Complex.ext <;> simp
  simp only [stp,solidHarmonic,laguerre,leg_eq,pla_eq,a,b,sub_nonneg,sub_eq_zero,Nat.cast_inj,Nat.cast_le,show (2:ℝ)*2.15=4.3 by norm_num]; ring
lemma stq_deg {u} (hu:u<140) (h c s e) : Deg 6 fun q=>stq u h c s e q.1.1 q.1.2 q.2 := by
  have L (m) {z s} (a:Deg 1 z) (b:Deg 2 s) (j) : Deg j fun q=>leg m (z q) (s q) j := by
    simp only [leg_eq]
    --> ⊢ Deg j fun q => legendreFactor m (z q) (s q) j
    induction j using Nat.twoStepInduction with
    --> ⊢ Deg 0 fun q => legendreFactor m (z q) (s q) 0
    | zero => simp only [legendreFactor]; /-> ⊢ Deg 0 fun q => ∏ i ∈ range m, (2 * ↑i + 1) -/ exact .c _
    --> ⊢ Deg 1 fun q => legendreFactor m (z q) (s q) 1
    | one => simp only [legendreFactor]; /-> ⊢ Deg 1 fun q => (2 * ↑m + 1) * z q * ∏ i ∈ range m, (2 * ↑i + 1) -/ exact (a.cm _).mul (.c (n:=0) _)
    | more j c d =>
      --> c : Deg j fun q => legendreFactor m (z q) (s q) j
      --> d : Deg (j + 1) fun q => legendreFactor m (z q) (s q) (j + 1)
      --> ⊢ Deg (j + 2) fun q => legendreFactor m (z q) (s q) (j + 2)
      simp only [legendreFactor,div_eq_inv_mul]
      --> ⊢ Deg (j + 2) fun q => (↑j + 2)⁻¹ * ((2 * ↑j + 2 * ↑m + 3) * z q * legendreFactor m (z q) (s q) (j + 1) - (↑j + 2 * ↑m + 1) * s q * legendreFactor m (z q) (s q) j)
      exact Deg.cm (((((a.cm (2*j+2*m+3)).mul d).le (by omega)).add (((b.cm (-(j+2*m+1))).mul c).le (by omega))).eq fun _=>by ring) _
  have P {x y} (a:Deg 1 x) (b:Deg 1 y) (m) : ∀ n u v,Deg n u→Deg n v→Deg (n+m) fun q=>pla m (u q) (v q) (x q) (y q) := by
    induction m with
    --> ⊢ ∀ (n : ℕ) (u v : R3 → ℝ), Deg n u → Deg n v → Deg (n + 0) fun q => pla 0 (u q) (v q) (x q) (y q)
    | zero => intro n u v c d; /-> hu : u✝ < 140;  n : ℕ;  u v : R3 → ℝ;  c : Deg n u;  d : Deg n v -/ simpa [pla] using c
    | succ m i =>
      --> i : ∀ (n : ℕ) (u v : R3 → ℝ), Deg n u → Deg n v → Deg (n + m) fun q => pla m (u q) (v q) (x q) (y q)
      --> ⊢ ∀ (n : ℕ) (u v : R3 → ℝ), Deg n u → Deg n v → Deg (n + (m + 1)) fun q => pla (m + 1) (u q) (v q) (x q) (y q)
      intro n u v c d
      --> hu : u✝ < 140;  n : ℕ;  u v : R3 → ℝ;  c : Deg n u;  d : Deg n v
      refine ((i _ _ _ ((c.mul a).add ((d.mul b).cm (-1))) ((c.mul b).add (d.mul a))).le (by omega)).eq fun q=>?_
      --> q : R3
      --> ⊢ pla m (u q * x q + -1 * (v q * y q)) (u q * y q + v q * x q) (x q) (y q) = pla (m + 1) (u q) (v q) (x q) (y q)
      symm; rw [pla]; /-> ⊢ (if m + 1 = 0 then u q else pla (m + 1 - 1) (u q * x q - v q * y q) (u q * y q + v q * x q) (x q) (y q)) = … -/ simp [sub_eq_add_neg]
  have r := (Deg.x.add (Deg.y.cm e)).cm h
  --> r : Deg 1 fun q => h * (q.1.1 + e * q.1.2)
  have X (a b) := ((Deg.xy.add (.c e)).cm a).add (Deg.u.cm b)
  --> X : ∀ (a b : ℝ), Deg 1 fun q => a * (q.1.1 * q.1.2 + e) + b * (rho q.1 * cos q.2)
  simp only [stq,stp]
  refine Deg.cm (Deg.le (((Deg.sum (n:=qj u) _ fun i hi=>(((r.cm _).pow i).cm _).le (by omega)).mul (L _ (Deg.v.cm h) (r.pow 2) _)).mul (P (X _ _) (X _ _) _ 0 _ _ (.c _) (.c _))) ?_) _
  --> ⊢ qj u + (ql u - (qk u - ql u + (ql u - qk u))) + (0 + (qk u - ql u + (ql u - qk u))) ≤ 6
  have := qb u hu; /-> this : qk u ≤ 2 * ql u ∧ ql u + qj u ≤ 6 -/ omega
lemma nsq (x:Space) : ‖x‖^2=x 0^2+x 1^2+x 2^2 := by rw [EuclideanSpace.real_norm_sq_eq,Fin.sum_univ_three]
lemma ov_eq {a b u v} (ab:a<b) (hb:b<5) (hu:u<140) (hv:v<140) : ∫ x,St a u x/‖x-nuc a‖*St b v x=ov u v a b := by
  have hh : 0<hd a b := by
    refine half_pos (sqrt_pos.2 ?_); /-> ⊢ 0 < (NX b 0 - NX a 0) ^ 2 + (NX b 1 - NX a 1) ^ 2 -/ interval_cases b <;> interval_cases a <;> norm_num [NX]
  have h2 : hd a b^2=((NX b 0-NX a 0)^2+(NX b 1-NX a 1)^2)/2^2 := by rw [hd,div_pow,sq_sqrt (by positivity)]
  simp only [ov,stv,stw,ab,if_true,one_ne_zero,if_false]
  --> ⊢ … = ∑ x ∈ range 14, ∑ x_1 ∈ range 14, wx (4.3 * hd a b) x * wy x_1 * (π / 7) * (hd a b ^ 2 * (↑x + 1 + -1 * ((↑x_1 + 1) / 14))) * ∑ x_2 ∈ range 14, stq u (hd a b) ((NX b 0 - NX a 0) / (2 * hd a b)) ((NX b 1 - NX a 1) / (2 * hd a b)) 1 (↑x + 1) ((↑x_1 + 1) / 14) (↑x_2 * π / 7) * stq v (hd a b) ((NX b 0 - NX a 0) / (2 * hd a b)) ((NX b 1 - NX a 1) / (2 * hd a b)) (-1) (↑x + 1) ((↑x_1 + 1) / 14) (↑x_2 * π / 7)
  generalize hd a b=h at *
  --> h : ℝ;  hh : 0 < h;  h2 : h ^ 2 = ((NX b 0 - NX a 0) ^ 2 + (NX b 1 - NX a 1) ^ 2) / 2 ^ 2
  --> ⊢ … = ∑ x ∈ range 14, ∑ x_1 ∈ range 14, wx (4.3 * h) x * wy x_1 * (π / 7) * (h ^ 2 * (↑x + 1 + -1 * ((↑x_1 + 1) / 14))) * ∑ x_2 ∈ range 14, stq u h ((NX b 0 - NX a 0) / (2 * h)) ((NX b 1 - NX a 1) / (2 * h)) 1 (↑x + 1) ((↑x_1 + 1) / 14) (↑x_2 * π / 7) * stq v h ((NX b 0 - NX a 0) / (2 * h)) ((NX b 1 - NX a 1) / (2 * h)) (-1) (↑x + 1) ((↑x_1 + 1) / 14) (↑x_2 * π / 7)
  generalize hc:(NX b 0-NX a 0)/(2*h)=c
  --> c : ℝ;  hc : (NX b 0 - NX a 0) / (2 * h) = c
  --> ⊢ … = ∑ x ∈ range 14, ∑ x_1 ∈ range 14, … * ∑ x_2 ∈ range 14, stq u h c ((NX b 1 - NX a 1) / (2 * h)) 1 (↑x + 1) ((↑x_1 + 1) / 14) (↑x_2 * π / 7) * stq v h c ((NX b 1 - NX a 1) / (2 * h)) (-1) (↑x + 1) ((↑x_1 + 1) / 14) (↑x_2 * π / 7)
  generalize hs:(NX b 1-NX a 1)/(2*h)=s
  --> s : ℝ;  hs : (NX b 1 - NX a 1) / (2 * h) = s
  --> ⊢ … = ∑ x ∈ range 14, ∑ x_1 ∈ range 14, … * ∑ x_2 ∈ range 14, stq u h c s 1 (↑x + 1) ((↑x_1 + 1) / 14) (↑x_2 * π / 7) * stq v h c s (-1) (↑x + 1) ((↑x_1 + 1) / 14) (↑x_2 * π / 7)
  have cs : c^2+s^2=1 := by rw [←hc,←hs]; field_simp; /-> ⊢ (NX b 0 - NX a 0) ^ 2 + (NX b 1 - NX a 1) ^ 2 = 2 ^ 2 * h ^ 2 -/ linarith
  rw [div_eq_iff (by positivity)] at hc hs
  --> hc : NX b 0 - NX a 0 = c * (2 * h);  hs : NX b 1 - NX a 1 = s * (2 * h)
  let R : Space→ₗᵢ[ℝ]Space := ⟨⟨⟨fun x=>!₂[c*x 2-s*x 0,s*x 2+c*x 0,x 1],by intro x y;ext k;fin_cases k <;> simp <;> ring⟩,by intro x y;ext k;fin_cases k <;> simp <;> ring⟩,by
    --> ⊢ ∀ (x : Space), ‖{ toFun := fun x => !₂[c * x.ofLp 2 - s * x.ofLp 0, s * x.ofLp 2 + c * x.ofLp 0, x.ofLp 1], map_add' := ⋯, map_smul' := ⋯ } x‖ = ‖x‖
    intro x; rw [←sq_eq_sq₀ (norm_nonneg _) (norm_nonneg _),nsq,nsq]; simp; /-> x : Space  ⊢ (c * x.ofLp 2 - s * x.ofLp 0) ^ 2 + (s * x.ofLp 2 + c * x.ofLp 0) ^ 2 + x.ofLp 1 ^ 2 = x.ofLp 0 ^ 2 + x.ofLp 1 ^ 2 + x.ofLp 2 ^ 2 -/ linear_combination (x 0^2+x 2^2)*cs⟩
  have Re x : R x=!₂[c*x 2-s*x 0,s*x 2+c*x 0,x 1] := rfl
  clear_value R
  let F x := St a u x/‖x-nuc a‖*St b v x
  let m := nuc a+R (h•unit 2)
  have ea x : R x+m-nuc a=R (x+h•unit 2) := by simp only [m,map_add]; /-> ⊢ R x + (nuc a + R (h • unit 2)) - nuc a = R x + R (h • unit 2) -/ abel
  have eb x : R x+m-nuc b=R (x-h•unit 2) := by
    have z a : NX a 2=0 := by simp [NX]
    ext k; /-> k : Fin 3  ⊢ (R x + m - nuc b).ofLp k = (R (x - h • unit 2)).ofLp k -/ fin_cases k <;> simp [m,Re,nuc,unit,z] <;> linarith
  let R' := R.toLinearIsometryEquiv rfl
  have e : ∫ x,F (R x+m)=∫ x,F x := (R'.measurePreserving.integral_comp R'.toHomeomorph.measurableEmbedding (fun x=>F (x+m))).trans (integral_add_right_eq_self F m)
  have m1 := (St_t a hu).rapid.measurable
  --> m1 : Measurable (St a u)
  have m2 := (St_t b hv).rapid.measurable
  --> m2 : Measurable (St b v)
  have m3 := R.continuous.measurable
  --> m3 : Measurable ⇑R
  have I := (Deg.int (p:=4.3*h) (by positivity) (((Deg.x.add (Deg.y.cm (-1))).cm (h^2)).mul ((stq_deg hu h c s 1).mul (stq_deg hv h c s (-1))))).2
  --> I : ∫ (q : R3) in dom, h ^ 2 * (q.1.1 + -1 * q.1.2) * (stq u h c s 1 q.1.1 q.1.2 q.2 * stq v h c s (-1) q.1.1 q.1.2 q.2) * rexp (-(4.3 * h) * q.1.1) = cub (4.3 * h) fun q => h ^ 2 * (q.1.1 + -1 * q.1.2) * (stq u h c s 1 q.1.1 q.1.2 q.2 * stq v h c s (-1) q.1.1 q.1.2 q.2)
  refine e.symm.trans ((Transforms.spheroidal hh _ (by simp only [F];fun_prop)).integral.trans (Eq.trans ?_ (I.trans ?_)))
  swap
  --> ⊢ (cub (4.3 * h) fun q => h ^ 2 * (q.1.1 + -1 * q.1.2) * (stq u h c s 1 q.1.1 q.1.2 q.2 * stq v h c s (-1) q.1.1 q.1.2 q.2)) = …
  · simp only [cub,←mul_sum]; congr! 2; /-> a✝¹ : x✝¹ ∈ range 14;  a✝ : x✝ ∈ range 14  ⊢ (long) -/ ring
  --> ⊢ (∫ (p : (ℝ × ℝ) × ℝ) in (Set.Ioi 1 ×ˢ Set.Ioo (-1) 1) ×ˢ Set.Ioo (-π) π, match p with | ((ξ, η), φ) => h ^ 3 * (ξ ^ 2 - η ^ 2) * F (R (spheroidalPoint h ξ η φ) + m)) = ∫ (q : R3) in dom, h ^ 2 * (q.1.1 + -1 * q.1.2) * (stq u h c s 1 q.1.1 q.1.2 q.2 * stq v h c s (-1) q.1.1 q.1.2 q.2) * rexp (-(4.3 * h) * q.1.1)
  refine setIntegral_congr_fun (by measurability) ?_
  --> ⊢ Set.EqOn (fun p => …) (fun q => …) ((Set.Ioi 1 ×ˢ Set.Ioo (-1) 1) ×ˢ Set.Ioo (-π) π)
  rintro ⟨⟨x,y⟩,t⟩ ⟨⟨hx:1<x,hy⟩,-⟩
  --> t x y : ℝ;  hx : 1 < x;  hy : ((x, y), t).1.2 ∈ Set.Ioo (-1) 1  ⊢ … ((x, y), t) = … ((x, y), t)
  obtain ⟨d1,d2⟩ := spheroidalPoint_dist (η:=y) hh hx hy t
  --> d1 : ‖spheroidalPoint h x y t + h • unit 2‖ = h * (x + y)
  --> d2 : ‖spheroidalPoint h x y t - h • unit 2‖ = h * (x - y)
  have k {u} (hu:u<140) (e:ℝ) (w:Space) (hw:w=spheroidalPoint h x y t+(e*h)•unit 2) (n:‖w‖=h*(x+e*y)) : sturmian 2.15 (qn u) (R w)=stq u h c s e x y t*exp (-2.15*(h*(x+e*y))) := by
    rw [stp_eq hu,R.norm_map,n]; simp only [stq]
    --> ⊢ stp (ql u) (qk u) (qj u) ((R w).ofLp 0) ((R w).ofLp 1) ((R w).ofLp 2) (h * (x + e * y)) * rexp (-2.15 * (h * (x + e * y))) = stp (ql u) (qk u) (qj u) (h * c * (x * y + e) + -h * s * (√((x ^ 2 - 1) * (1 - y ^ 2)) * cos t)) (h * s * (x * y + e) + h * c * (√((x ^ 2 - 1) * (1 - y ^ 2)) * cos t)) (h * (√((x ^ 2 - 1) * (1 - y ^ 2)) * sin t)) (h * (x + e * y)) * rexp (-2.15 * (h * (x + e * y)))
    have : √(h^2*(x^2-1)*(1-y^2))=h*√((x^2-1)*(1-y^2)) := by rw [mul_assoc,sqrt_mul (sq_nonneg _),sqrt_sq hh.le]
    congr 2 <;> simp [Re,hw,spheroidalPoint,unit,this] <;> ring
  simp only [F,St,ea,eb]
  --> ⊢ h ^ 3 * (x ^ 2 - y ^ 2) * (sturmian 2.15 (qn u) (R (spheroidalPoint h x y t + h • unit 2)) / ‖R (spheroidalPoint h x y t + h • unit 2)‖ * sturmian 2.15 (qn v) (R (spheroidalPoint h x y t - h • unit 2))) = h ^ 2 * (x + -1 * y) * (stq u h c s 1 x y t * stq v h c s (-1) x y t) * rexp (-(4.3 * h) * x)
  rw [k hu 1 _ (by simp) (by rw [d1];ring),k hv (-1) _ (by simp [sub_eq_add_neg]) (by rw [d2];ring),R.norm_map,d1,show -(4.3*h)*x= -2.15*(h*(x+1*y))+ -2.15*(h*(x+ -1*y)) by ring,exp_add]
  --> ⊢ h ^ 3 * (x ^ 2 - y ^ 2) * (stq u h c s 1 x y t * rexp (-2.15 * (h * (x + 1 * y))) / (h * (x + y)) * (stq v h c s (-1) x y t * rexp (-2.15 * (h * (x + -1 * y))))) = … * (rexp (-2.15 * (h * (x + 1 * y))) * rexp (-2.15 * (h * (x + -1 * y))))
  have : x+y≠0 := by have : -1<y := hy.1; linarith
  field_simp; /-> ⊢ (x ^ 2 - y ^ 2) * stq u h c s 1 x y t * stq v h c s (-1) x y t = stq u h c s 1 x y t * (x + y) * stq v h c s (-1) x y t * (x + -y) -/ ring
lemma lapm {f g:Space→ℝ} {x} (hf:ContDiffAt ℝ 2 f x) (hg:ContDiffAt ℝ 2 g x) : lap (fun y=>f y*g y) x=lap f x*g x+2*∑ k,pd (unit k) f x*pd (unit k) g x+f x*lap g x := …  -- left out, as it's proved elsewhere
lemma st_lap {l j:ℕ} {m:ℤ} (hm:m∈Icc (-l:ℤ) l) (κ:ℝ) {x:Space} (hx:x≠0) : ContDiffAt ℝ 2 (sturmian κ (l,m,j)) x ∧ lap (sturmian κ (l,m,j)) x=(κ^2-2*κ*(j+l+1)/‖x‖)*sturmian κ (l,m,j) x := by
  let E (c:ℝ) (P:Polynomial ℝ) (r:ℝ) := c*(P.eval (2*κ*r)*exp (-κ*r))
  have D c P r : HasDerivAt (E c P) (E c (.C (2*κ)*P.derivative-.C κ*P) r) r :=
    ((((P.hasDerivAt _).comp r ((hasDerivAt_id' r).const_mul (2*κ))).fun_mul ((hasDerivAt_id' r).const_mul (-κ)).exp).const_mul c).congr_deriv (by simp only [E,Polynomial.eval_sub,Polynomial.eval_C_mul,Function.comp];/-> c : ℝ;  P : Polynomial ℝ;  r : ℝ  ⊢ c * (Polynomial.eval (2 * κ * r) (Polynomial.derivative P) * (2 * κ * 1) * rexp (-κ * r) + Polynomial.eval (2 * κ * r) P * (rexp (-κ * r) * (-κ * 1))) = c * ((2 * κ * Polynomial.eval (2 * κ * r) (Polynomial.derivative P) - κ * Polynomial.eval (2 * κ * r) P) * rexp (-κ * r)) -/ ring)
  have D' c P : deriv (E c P)=_ := funext fun r=>(D c P r).deriv
  --> D' : ∀ (c : ℝ) (P : Polynomial ℝ), deriv (E c P) = E c (Polynomial.C (2 * κ) * Polynomial.derivative P - Polynomial.C κ * P)
  have S c P : ContDiff ℝ 2 (E c P) := by simp only [E,Polynomial.eval_eq_sum_range]; /-> ⊢ ContDiff ℝ 2 fun r => c * ((∑ i ∈ range (P.natDegree + 1), P.coeff i * (2 * κ * r) ^ i) * rexp (-κ * r)) -/ fun_prop
  obtain ⟨c,e⟩ : ∃ c,sturmian κ (l,m,j)=fun x=>E c (Radial.poly j (2*l+1)) ‖x‖*solidHarmonic l m x :=
    ⟨(2*κ)^(l+1)*√(j.factorial/(j+2*l+1).factorial),by ext x;rw [sturmian_eq hm,Radial.laguerre_eq];simp only [E];/-> hx : x✝ ≠ 0  ⊢ (2 * κ) ^ (l + 1) * √(↑j.factorial / ↑(j + 2 * l + 1).factorial) * Polynomial.eval (2 * κ * ‖x‖) (Radial.poly j (2 * l + 1)) * solidHarmonic l m x * rexp (-κ * ‖x‖) = (2 * κ) ^ (l + 1) * √(↑j.factorial / ↑(j + 2 * l + 1).factorial) * (Polynomial.eval (2 * κ * ‖x‖) (Radial.poly j (2 * l + 1)) * rexp (-κ * ‖x‖)) * solidHarmonic l m x -/ ring⟩
  have o := Radial.ode j (2*l+1) (2*κ*‖x‖)
  --> o : 2 * κ * ‖x‖ * Polynomial.eval (2 * κ * ‖x‖) (Polynomial.derivative (Polynomial.derivative (Radial.poly j (2 * l + 1)))) + (↑(2 * l + 1) + 1 - 2 * κ * ‖x‖) * Polynomial.eval (2 * κ * ‖x‖) (Polynomial.derivative (Radial.poly j (2 * l + 1))) + ↑j * Polynomial.eval (2 * κ * ‖x‖) (Radial.poly j (2 * l + 1)) = 0
  generalize Radial.poly j (2*l+1)=P at *
  --> P : Polynomial ℝ;  e : sturmian κ (l, m, j) = fun x => E c P ‖x‖ * solidHarmonic l m x
  --> o : 2 * κ * ‖x‖ * Polynomial.eval (2 * κ * ‖x‖) (Polynomial.derivative (Polynomial.derivative P)) + (↑(2 * l + 1) + 1 - 2 * κ * ‖x‖) * Polynomial.eval (2 * κ * ‖x‖) (Polynomial.derivative P) + ↑j * Polynomial.eval (2 * κ * ‖x‖) P = 0
  have n : ContDiffAt ℝ 2 (fun x:Space=>‖x‖) x := contDiffAt_norm ℝ hx
  have a : ContDiffAt ℝ 2 (fun x:Space=>E c P ‖x‖) x := (S c P).contDiffAt.comp x n
  have b : ContDiffAt ℝ 2 (solidHarmonic l m) x := (contDiff_infty.1 (contDiff_solidHarmonic l m) 2).contDiffAt
  rw [e]; refine ⟨a.mul b,?_⟩
  --> ⊢ lap (fun x => E c P ‖x‖ * solidHarmonic l m x) x = … * (fun x => E c P ‖x‖ * solidHarmonic l m x) x
  have L := lap_of_distance hx (S c P).contDiffAt
  --> L : lap (fun x => E c P ‖x - 0‖) x = deriv (deriv (E c P)) ‖x - 0‖ + 2 / ‖x - 0‖ * deriv (E c P) ‖x - 0‖
  have p k := pd_norm k hx
  --> p : ∀ (k : Fin 3), pd (unit k) (fun y => ‖y - 0‖) x = (x.ofLp k - WithLp.ofLp 0 k) / ‖x - 0‖
  simp only [PiLp.zero_apply,sub_zero] at L p
  --> L : lap (fun x => E c P ‖x‖) x = deriv (deriv (E c P)) ‖x‖ + 2 / ‖x‖ * deriv (E c P) ‖x‖
  --> p : ∀ (k : Fin 3), pd (unit k) (fun y => ‖y‖) x = x.ofLp k / ‖x‖
  have eu := pd_solidHarmonic hm x
  --> eu : ∑ k, x.ofLp k * pd (unit k) (solidHarmonic l m) x = ↑l * solidHarmonic l m x
  rw [lapm a b,L,lap_solidHarmonic]
  --> ⊢ (deriv (deriv (E c P)) ‖x‖ + 2 / ‖x‖ * deriv (E c P) ‖x‖) * solidHarmonic l m x + 2 * ∑ k, pd (unit k) (fun x => E c P ‖x‖) x * pd (unit k) (solidHarmonic l m) x + E c P ‖x‖ * 0 = …
  simp only [pd_comp (D c P _) (n.differentiableAt (by simp)),p,D',Fin.sum_univ_three] at eu ⊢
  --> eu : x.ofLp 0 * pd (unit 0) (solidHarmonic l m) x + x.ofLp 1 * pd (unit 1) (solidHarmonic l m) x + x.ofLp 2 * pd (unit 2) (solidHarmonic l m) x = ↑l * solidHarmonic l m x
  --> ⊢ (long)
  simp only [E,Polynomial.derivative_sub,Polynomial.derivative_C_mul,Polynomial.eval_sub,Polynomial.eval_C_mul]
  have : ‖x‖≠0 := by simpa
  push_cast at o
  --> o : … + (2 * ↑l + 1 + 1 - 2 * κ * ‖x‖) * … + … = 0  ⊢ (long)
  generalize hw:2*κ*‖x‖=w at *
  --> w : ℝ;  hw : 2 * κ * ‖x‖ = w
  --> o : w * Polynomial.eval w … + (2 * ↑l + 1 + 1 - w) * Polynomial.eval w (Polynomial.derivative P) + ↑j * Polynomial.eval w P = 0
  --> ⊢ (long)
  generalize P.eval w=p0,P.derivative.eval w=p1,P.derivative.derivative.eval w=p2,exp (-κ*‖x‖)=ex at *
  --> p0 p1 p2 ex : ℝ;  o : w * p2 + (2 * ↑l + 1 + 1 - w) * p1 + ↑j * p0 = 0  ⊢ (long)
  subst hw
  --> o : 2 * κ * ‖x‖ * p2 + (2 * ↑l + 1 + 1 - 2 * κ * ‖x‖) * p1 + ↑j * p0 = 0  ⊢ (long)
  linear_combination (norm:=(field_simp;ring)) (2*κ*c*ex*solidHarmonic l m x/‖x‖)*o+2*c*ex*(2*κ*p1-κ*p0)/‖x‖*eu
abbrev AA := form₁ fun _=>2.15^2/2
lemma St_eig (a) {u} (h:u<140) {f} (hf:Trial f) : AA (St a u) f=qz u*∫ x,St a u x/‖x-nuc a‖*f x := by
  have t := St_t a h
  --> t : Trial (St a u)
  have k (x) (hx:x∉[nuc a]) := st_lap (j:=qj u) (Hydrogen.valid (qmem h)) 2.15 (x:=x-nuc a) (by simpa [sub_eq_zero] using hx)
  --> k : ∀ x ∉ [nuc a], ContDiffAt ℝ 2 (sturmian 2.15 ((qn u).1, (qn u).2.1, qj u)) (x - nuc a) ∧ lap (sturmian 2.15 ((qn u).1, (qn u).2.1, qj u)) (x - nuc a) = (2.15 ^ 2 - 2 * 2.15 * (↑(qj u) + ↑(qn u).1 + 1) / ‖x - nuc a‖) * sturmian 2.15 ((qn u).1, (qn u).2.1, qj u) (x - nuc a)
  rw [←integral_const_mul]; simp only [←mul_assoc]
  --> ⊢ AA (St a u) f = ∫ (a_1 : Space), qz u * (St a u a_1 / ‖a_1 - nuc a‖) * f a_1
  refine green₁ [nuc a] (by fun_prop) t hf (by fun_prop) (fun x hx=>(k x hx).1.comp x (f:=fun x=>x-nuc a) (by fun_prop)) fun x hx=>?_
  --> x : Space;  hx : x ∉ [nuc a]
  --> ⊢ -lap (St a u) x / 2 + 2.15 ^ 2 / 2 * St a u x = qz u * (St a u x / ‖x - nuc a‖)
  have tr (f:Space→ℝ) v : pd v (fun y=>f (y-nuc a))=fun y=>pd v f (y-nuc a) := funext fun _=>pd_translate _
  have : lap (St a u) x=lap (sturmian 2.15 (qn u)) (x-nuc a) := by unfold St lap; /-> ⊢ ∑ k, pd (unit k) (pd (unit k) fun x => sturmian 2.15 (qn u) (x - nuc a)) x = ∑ k, pd (unit k) (pd (unit k) (sturmian 2.15 (qn u))) (x - nuc a) -/ simp only [tr]
  rw [this.trans (k x hx).2]; simp only [St,qn,qz]; /-> ⊢ -((2.15 ^ 2 - 2 * 2.15 * (↑(qj u) + ↑(ql u) + 1) / ‖x - nuc a‖) * sturmian 2.15 (ql u, ↑(qk u) - ↑(ql u), qj u) (x - nuc a)) / 2 + 2.15 ^ 2 / 2 * sturmian 2.15 (ql u, ↑(qk u) - ↑(ql u), qj u) (x - nuc a) = 2.15 * (↑(qj u) + ↑(ql u) + 1) * (sturmian 2.15 (ql u, ↑(qk u) - ↑(ql u), qj u) (x - nuc a) / ‖x - nuc a‖) -/ ring
def VV (a:ℕ) (f:Space→ℝ) := ∫ x,1/‖x-nuc a‖*f x^2
lemma gap (H:Gap.Facts) : ∃ l:(Space→ℝ)→ℝ,LinearOn Trial l ∧ ∀ f,Trial f→l f=0→1.075*∑ a∈range 5,VV a f≤AA f f := by
  have md (i:ℕ) : i%140<140 := by omega
  let l (i:ℕ) (f:Space→ℝ) := ∫ x,St (i/140) (i%140) x/‖x-nuc (i/140)‖*f x
  have A : IsForm Trial AA := (isL2Form_form₁ (by fun_prop)).toIsForm
  let U (i:ℕ) (x:Space) := (qz (i%140))⁻¹*St (i/140) (i%140) x
  have tU i : Trial (U i) := by have := St_t (i/140) (md i); simp only [U]; /-> this : Trial (St (i / 140) (i % 140))  ⊢ Trial fun x => (qz (i % 140))⁻¹ * St (i / 140) (i % 140) x -/ fun_prop
  have eU i f (hf:Trial f) : AA (U i) f=l i f := by
    have t := St_t (i/140) (md i)
    --> t : Trial (St (i / 140) (i % 140))
    have z := A.linear f hf 1 0 0 A.zero A.zero
    --> z : AA f (1 • 0 + 0) = 1 * AA f 0 + AA f 0
    have k := A.linear f hf (qz (i%140))⁻¹ _ 0 t A.zero
    --> k : AA f ((qz (i % 140))⁻¹ • St (i / 140) (i % 140) + 0) = (qz (i % 140))⁻¹ * AA f (St (i / 140) (i % 140)) + AA f 0
    simp at z
    --> z : AA f 0 = 0
    rw [z,add_zero,add_zero,A.symm _ _ hf t,St_eig _ (md i) hf,inv_mul_cancel_left₀ (by unfold qz;positivity)] at k
    --> k : AA f ((qz (i % 140))⁻¹ • St (i / 140) (i % 140)) = ∫ (x : Space), St (i / 140) (i % 140) x / ‖x - nuc (i / 140)‖ * f x
    exact (A.symm _ _ (tU i) hf).trans k
  have e i j : AA (U i) (U j)=l i (St (j/140) (j%140))/qz (j%140) := by
    rw [eU _ _ (tU j)]; simp only [l,U,←integral_div]; congr 1;ext x;/-> x : Space  ⊢ St (i / 140) (i % 140) x / ‖x - nuc (i / 140)‖ * ((qz (j % 140))⁻¹ * St (j / 140) (j % 140) x) = St (i / 140) (i % 140) x / ‖x - nuc (i / 140)‖ * St (j / 140) (j % 140) x / qz (j % 140) -/ ring
  have G i (hi:i<700) j (hj:j<700) : AA (U i) (U j)=GG i j := by
    unfold GG
    --> ⊢ AA (U i) (U j) = if i / 140 < j / 140 then ov (i % 140) (j % 140) (i / 140) (j / 140) / qz (j % 140) else if j / 140 < i / 140 then ov (j % 140) (i % 140) (j / 140) (i / 140) / qz (i % 140) else (if i % 140 = j % 140 then 1 else 0) / qz (j % 140)
    by_cases a:i/140<j/140
    --> a : i / 140 < j / 140
    · rw [if_pos a,e,←ov_eq a (by omega) (md _) (md _)]
    --> a : ¬i / 140 < j / 140
    by_cases b:j/140< i/140
    --> b : j / 140 < i / 140
    · rw [if_neg a,if_pos b,A.symm _ _ (tU _) (tU _),e,←ov_eq b (by omega) (md _) (md _)]
    --> b : ¬j / 140 < i / 140
    rw [if_neg a,if_neg b,e,show j/140=i/140 by omega]; congr 1
    --> ⊢ l i (St (i / 140) (j % 140)) = if i % 140 = j % 140 then 1 else 0
    have := sturmian_orthonormal (κ:=2.15) (by norm_num) (qmem (md i)) (qmem (md j))
    --> this : ∫ (x : Space), sturmian 2.15 (qn (i % 140)) x / ‖x‖ * sturmian 2.15 (qn (j % 140)) x = if qn (i % 140) = qn (j % 140) then 1 else 0
    simp only [qinj _ (md i) _ (md j)] at this
    --> this : … = if i % 140 = j % 140 then 1 else 0
    rw [←this,←integral_sub_right_eq_self _ (nuc (i/140))]; /-> ⊢ l i (St (i / 140) (j % 140)) = ∫ (x : Space), sturmian 2.15 (qn (i % 140)) (x - nuc (i / 140)) / ‖x - nuc (i / 140)‖ * sturmian 2.15 (qn (j % 140)) (x - nuc (i / 140)) ∂volume -/ rfl
  have Ae f (hf:Trial f) : AA f f=(∫ x,gradSq f x)/2+2.15^2/2*∫ x,f x^2 := by rw [AA,form₁_self (by fun_prop) hf,integral_const_mul]
  refine ⟨fun f=>∑ i∈range 700,zz i*l i f,fun t f g hf hg=>?_,fun f hf z=>?_⟩
  --> t : ℝ;  f g : Space → ℝ;  hf : Trial f;  hg : Trial g
  --> ⊢ (fun f => ∑ i ∈ range 700, zz i * l i f) (t • f + g) = t * (fun f => ∑ i ∈ range 700, zz i * l i f) f + (fun f => ∑ i ∈ range 700, zz i * l i f) g
  · simp only [mul_sum,←sum_add_distrib]; refine sum_congr rfl fun i _=>?_
    --> i : ℕ;  x✝ : i ∈ range 700  ⊢ zz i * l i (t • f + g) = t * (zz i * l i f) + zz i * l i g
    rw [←eU _ _ hf,←eU _ _ hg,←eU _ _ (A.closed t f g hf hg),A.linear _ (tU i) t f g hf hg]; /-> ⊢ zz i * (t * AA (U i) f + AA (U i) g) = t * (zz i * AA (U i) f) + zz i * AA (U i) g -/ ring
  --> f : Space → ℝ;  hf : Trial f;  z : (fun f => ∑ i ∈ range 700, zz i * l i f) f = 0
  have one a : 17.2*VV a f≤AA f f+∑ u∈range 140,qc u*(∫ x,St a u x/‖x-nuc a‖*f x)^2 := by
    have := hf.le_form₁ (by fun_prop) (fun q hq=>by
      --> q : ℕ × ℤ × ℕ;  hq : q ∈ hydrogenShells 7
      --> ⊢ Weight fun x => sturmian 2.15 q (x - nuc a) / ‖x - nuc a‖
      rw [←qim] at hq; obtain ⟨u,hu,rfl⟩ := mem_image.1 hq
      --> u : ℕ;  hu : u ∈ range 140;  hq : qn u ∈ image qn (range 140)
      --> ⊢ Weight fun x => sturmian 2.15 (qn u) (x - nuc a) / ‖x - nuc a‖
      have := St_t a (mem_range.1 hu)
      --> this : Trial (St a u)
      show Weight fun x=>St a u x/‖x-nuc a‖
      fun_prop) (fun g hg=>sturmian_shells (κ:=2.15) (by norm_num) (nuc a) 7 hg)
    --> this : (-(2.15 ^ 2 / 2) * ∫ (x : Space), f x ^ 2) - ∑ a_1 ∈ hydrogenShells 7, 2.15 * (↑7 - ↑a_1.1 - ↑a_1.2.2) * (∫ (x : Space), sturmian 2.15 a_1 (x - nuc a) / ‖x - nuc a‖ * f x) ^ 2 ≤ form₁ (fun x => -(2.15 * (↑7 + 1)) / ‖x - nuc a‖) f f
    rw [←qim,sum_image (fun i hi j hj=>(qinj i (by simpa using hi) j (by simpa using hj)).1),form₁_self (by fun_prop) hf] at this
    --> this : … - ∑ x ∈ range 140, 2.15 * (↑7 - ↑(qn x).1 - ↑(qn x).2.2) * (∫ (x_1 : Space), sturmian 2.15 (qn x) (x_1 - nuc a) / ‖x_1 - nuc a‖ * f x_1) ^ 2 ≤ (∫ (x : Space), gradSq f x) / 2 + ∫ (x : Space), -(2.15 * (↑7 + 1)) / ‖x - nuc a‖ * f x ^ 2
    have e : ∫ x,-(2.15*((7:ℕ)+1))/‖x-nuc a‖*f x^2= -17.2*VV a f := by rw [VV,←integral_const_mul];congr 1;ext x;push_cast;/-> x : Space  ⊢ -(2.15 * (7 + 1)) / ‖x - nuc a‖ * f x ^ 2 = -17.2 * (1 / ‖x - nuc a‖ * f x ^ 2) -/ ring
    rw [e] at this; rw [Ae f hf]; simp only [qc,St,qn,Nat.cast_ofNat] at this ⊢; linarith
  have s := sum_le_sum fun a (_:a∈range 5)=>one a
  --> s : ∑ i ∈ range 5, 17.2 * VV i f ≤ ∑ i ∈ range 5, (AA f f + ∑ u ∈ range 140, qc u * (∫ (x : Space), St i u x / ‖x - nuc i‖ * f x) ^ 2)
  rw [sum_add_distrib,←sum_range_div_mod,←mul_sum,sum_const,card_range,nsmul_eq_mul] at s
  --> s : 17.2 * ∑ i ∈ range 5, VV i f ≤ ↑5 * AA f f + ∑ p ∈ range (5 * 140), qc (p % 140) * (∫ (x : Space), St (p / 140) (p % 140) x / ‖x - nuc (p / 140)‖ * f x) ^ 2
  change _≤_+∑ i∈range 700,qc (i%140)*l i f^2 at s
  --> s : 17.2 * ∑ i ∈ range 5, VV i f ≤ ↑5 * AA f f + ∑ i ∈ range 700, qc (i % 140) * l i f ^ 2
  have p := A.projection (n:=700) (fun f hf=>by rw [Ae f hf];unfold gradSq;positivity) (fun i _=>tU i) hf fun i=>qc (i%140)*l i f/11
  --> p : (2 * ∑ i ∈ range 700, qc (i % 140) * l i f / 11 * AA (U i) f - quad 700 (fun i j => AA (U i) (U j)) fun i => qc (i % 140) * l i f / 11) ≤ AA f f
  clear_value l U
  unfold Gap.Facts at H
  --> H : (psd 700 fun i j => (if i = j then qc (i % 140) else 0) - qc (i % 140) * GG i j * qc (j % 140) / 11 + zz i * zz j) ∧ True
  have q := H.1 fun i=>l i f
  --> q : 0 ≤ ∑ i ∈ range 700, ∑ j ∈ range 700, l i f * (fun i j => (if i = j then qc (i % 140) else 0) - qc (i % 140) * GG i j * qc (j % 140) / 11 + zz i * zz j) i j * l j f
  have e1 : ∑ i∈range 700,qc (i%140)*l i f/11*AA (U i) f=(∑ i∈range 700,qc (i%140)*l i f^2)/11 := by rw [sum_div];/-> ⊢ ∑ i ∈ range 700, qc (i % 140) * l i f / 11 * AA (U i) f = ∑ i ∈ range 700, qc (i % 140) * l i f ^ 2 / 11 -/ exact sum_congr rfl fun i _=>by rw [eU _ _ hf];/-> i : ℕ;  x✝ : i ∈ range 700  ⊢ qc (i % 140) * l i f / 11 * l i f = qc (i % 140) * l i f ^ 2 / 11 -/ ring
  have e2 : 0≤∑ i∈range 700,qc (i%140)*l i f^2-11*quad 700 (fun i j=>AA (U i) (U j)) (fun i=>qc (i%140)*l i f/11)+(∑ i∈range 700,zz i*l i f)*∑ i∈range 700,zz i*l i f := by
    refine q.trans_eq ?_
    --> ⊢ ∑ i ∈ range 700, ∑ j ∈ range 700, l i f * (fun i j => (if i = j then qc (i % 140) else 0) - qc (i % 140) * GG i j * qc (j % 140) / 11 + zz i * zz j) i j * l j f = …
    rw [sum_mul_sum,quad,mul_sum,←sum_sub_distrib,←sum_add_distrib]; refine sum_congr rfl fun i hi=>?_
    --> i : ℕ;  hi : i ∈ range 700
    --> ⊢ … = qc (i % 140) * l i f ^ 2 - 11 * ∑ j ∈ range 700, qc (i % 140) * l i f / 11 * AA (U i) (U j) * (qc (j % 140) * l j f / 11) + ∑ j ∈ range 700, zz i * l i f * (zz j * l j f)
    rw [←sum_ite_eq_of_mem _ i (fun j=>qc (j%140)*l j f^2) hi,mul_sum,←sum_sub_distrib,←sum_add_distrib]; refine sum_congr rfl fun j hj=>?_
    --> j : ℕ;  hj : j ∈ range 700
    --> ⊢ … = (if i = j then qc (j % 140) * l j f ^ 2 else 0) - 11 * (… * (qc (j % 140) * l j f / 11)) + zz i * l i f * (zz j * l j f)
    rw [G i (mem_range.1 hi) j (mem_range.1 hj)]; beta_reduce; split_ifs with h
    --> h : i = j
    --> ⊢ l i f * (qc (i % 140) - … + zz i * zz j) * l j f = qc (j % 140) * l j f ^ 2 - 11 * (qc (i % 140) * l i f / 11 * GG i j * (qc (j % 140) * l j f / 11)) + zz i * l i f * (zz j * l j f)
    · subst h;/-> hj : i ∈ range 700  ⊢ l i f * (qc (i % 140) - qc (i % 140) * GG i i * qc (i % 140) / 11 + zz i * zz i) * l i f = qc (i % 140) * l i f ^ 2 - 11 * (qc (i % 140) * l i f / 11 * GG i i * (qc (i % 140) * l i f / 11)) + zz i * l i f * (zz i * l i f) -/ ring
    --> h : ¬i = j
    --> ⊢ l i f * (0 - … + zz i * zz j) * l j f = 0 - 11 * (qc (i % 140) * l i f / 11 * GG i j * (qc (j % 140) * l j f / 11)) + zz i * l i f * (zz j * l j f)
    · ring
  beta_reduce at z
  --> z : ∑ i ∈ range 700, zz i * l i f = 0
  rw [z] at e2; rw [e1] at p; push_cast at s; /-> s : 17.2 * ∑ i ∈ range 5, VV i f ≤ 5 * AA f f + ∑ i ∈ range 700, qc (i % 140) * l i f ^ 2;  p : (2 * ((∑ i ∈ range 700, qc (i % 140) * l i f ^ 2) / 11) - …) ≤ AA f f;  e2 : 0 ≤ … + 0 * 0 -/ linarith
end
end

-- Module Gau
def Gau.Facts : Prop :=
  (∀ «s» : ℕ, «s» < (Numerics.«NS») → (((0 : ℝ) < (Numerics.«al» «s»)) ∧ (((Numerics.«nt» (7 : ℕ) «s») = (Numerics.«nt» (6 : ℕ) «s»)) ∧ ((Numerics.«nt» (8 : ℕ) «s») = (Numerics.«nt» (6 : ℕ) «s»))))) ∧
  (∀ «s» : ℕ, «s» < (Numerics.«NS») → (∀ «f» : ℕ, «f» < (9 : ℕ) → … (the rest restates the numerics in Lean)
section
noncomputable section
open QM Finset Real Numerics QM.HermiteGaussian
set_option maxHeartbeats 1000000
lemma BBe (t n:ℕ) (x:ℝ) : (if t<n ∨ 2*n<t then 0 else BB t n*x^(2*n-t))=qm_gauss_coefficient t n x := by
  have z t n (h:t<n ∨ 2*n<t) : BB t n=0 := by rw [BB,if_pos h]
  have k : qm_gauss_coefficient t n x=BB t n*x^(2*n-t) := by
    induction n generalizing t with
    --> ⊢ qm_gauss_coefficient t 0 x = BB t 0 * x ^ (2 * 0 - t)
    | zero => rw [BB,qm_gauss_coefficient]; /-> ⊢ (if t < 0 ∨ 2 * 0 < t then 0 else if 0 = 0 then 1 else x * qm_gauss_coefficient (t - 1) (0 - 1) x + ↑(t - 1) * qm_gauss_coefficient (t - 2) (0 - 1) x) = (if t < 0 ∨ 2 * 0 < t then 0 else if 0 = 0 then 1 else BB (t - 1) (0 - 1) + ↑(t - 1) * BB (t - 2) (0 - 1)) * x ^ (2 * 0 - t) -/ simp
    | succ n i =>
      --> i : ∀ (t : ℕ), qm_gauss_coefficient t n x = BB t n * x ^ (2 * n - t)
      --> ⊢ qm_gauss_coefficient t (n + 1) x = BB t (n + 1) * x ^ (2 * (n + 1) - t)
      rw [BB,qm_gauss_coefficient]
      --> ⊢ (if t < n + 1 ∨ 2 * (n + 1) < t then 0 else if n + 1 = 0 then 1 else x * qm_gauss_coefficient (t - 1) (n + 1 - 1) x + ↑(t - 1) * qm_gauss_coefficient (t - 2) (n + 1 - 1) x) = (if t < n + 1 ∨ 2 * (n + 1) < t then 0 else if n + 1 = 0 then 1 else BB (t - 1) (n + 1 - 1) + ↑(t - 1) * BB (t - 2) (n + 1 - 1)) * x ^ (2 * (n + 1) - t)
      by_cases h:t<n+1 ∨ 2*(n+1)<t
      --> h : t < n + 1 ∨ 2 * (n + 1) < t
      · simp only [if_pos h]; /-> ⊢ 0 = 0 * x ^ (2 * (n + 1) - t) -/ simp
      --> h : ¬(t < n + 1 ∨ 2 * (n + 1) < t)
      simp only [if_neg h,Nat.add_one_ne_zero,if_false,Nat.add_sub_cancel,i,add_mul]
      --> ⊢ x * (BB (t - 1) n * x ^ (2 * n - (t - 1))) + ↑(t - 1) * (BB (t - 2) n * x ^ (2 * n - (t - 2))) = BB (t - 1) n * x ^ (2 * (n + 1) - t) + ↑(t - 1) * BB (t - 2) n * x ^ (2 * (n + 1) - t)
      congr 1
      --> ⊢ x * (BB (t - 1) n * x ^ (2 * n - (t - 1))) = BB (t - 1) n * x ^ (2 * (n + 1) - t)
      · by_cases c:2*n<t-1
        --> c : 2 * n < t - 1
        · simp [z _ _ (.inr c)]
        --> c : ¬2 * n < t - 1
        rw [show 2*(n+1)-t=2*n-(t-1)+1 by omega];/-> ⊢ x * (BB (t - 1) n * x ^ (2 * n - (t - 1))) = BB (t - 1) n * x ^ (2 * n - (t - 1) + 1) -/ ring
      --> ⊢ ↑(t - 1) * (BB (t - 2) n * x ^ (2 * n - (t - 2))) = ↑(t - 1) * BB (t - 2) n * x ^ (2 * (n + 1) - t)
      · by_cases c:t=1
        --> c : t = 1
        · simp [c]
        --> c : ¬t = 1
        rw [show 2*(n+1)-t=2*n-(t-2) by omega];/-> ⊢ ↑(t - 1) * (BB (t - 2) n * x ^ (2 * n - (t - 2))) = ↑(t - 1) * BB (t - 2) n * x ^ (2 * n - (t - 2)) -/ ring
  split_ifs with h
  --> h : t < n ∨ 2 * n < t  ⊢ 0 = qm_gauss_coefficient t n x
  · exact (coefficient_eq_zero h x).symm
  --> h : ¬(t < n ∨ 2 * n < t)  ⊢ BB t n * x ^ (2 * n - t) = qm_gauss_coefficient t n x
  · exact k.symm
lemma Ge (i:ℕ) (p x:ℝ) : ∑ n∈range (i+1),(if 2*n< i then 0 else BB i n*x^(2*n-i)*(2*p)^n)=qm_gauss_derivative i (-p) x := by
  apply mul_right_cancel₀ (exp_ne_zero (-(-p)*x^2))
  --> ⊢ … * rexp (- -p * x ^ 2) = qm_gauss_derivative i (-p) x * rexp (- -p * x ^ 2)
  refine Eq.trans ?_ (D_eq_sum (Nat.lt_succ_self i) (-p) x).symm
  --> ⊢ … = ∑ n ∈ range i.succ, qm_gauss_coefficient i n x * ((-2 * -p) ^ n * rexp (- -p * x ^ 2))
  rw [sum_mul]; refine sum_congr rfl fun n hn=>?_
  --> n : ℕ;  hn : n ∈ range i.succ  ⊢ (if 2 * n < i then 0 else …) * rexp (- -p * x ^ 2) = …
  have : ¬i<n := by grind
  rw [←BBe]; /-> ⊢ … = (if i < n ∨ 2 * n < i then 0 else BB i n * x ^ (2 * n - i)) * … -/ simp [this,mul_assoc]
def eH (p P:ℝ) (i t:ℕ) := i.choose t*qm_gauss_derivative (i-t) (-p) P/(2*p)^i
lemma mon1 {p:ℝ} (hp:0<p) (P x:ℝ) (i:ℕ) : x^i*exp (-p*(P-x)^2)=∑ t∈range (i+1),eH p P i t*D t p (P-x) := by
  have d (p x:ℝ) t : iteratedDeriv t (fun y=>D 0 p (y-x))=fun y=>D t p (y-x) := by
    induction t with
    --> ⊢ (iteratedDeriv 0 fun y => D 0 p (y - x)) = fun y => D 0 p (y - x)
    | zero => simp
    --> i : (iteratedDeriv t fun y => D 0 p (y - x)) = fun y => D t p (y - x)
    --> ⊢ (iteratedDeriv (t + 1) fun y => D 0 p (y - x)) = fun y => D (t + 1) p (y - x)
    | succ t i => rw [iteratedDeriv_succ,i]; ext y; /-> y : ℝ  ⊢ deriv (fun y => D t p (y - x)) y = D (t + 1) p (y - x) -/ exact ((hasDerivAt_D t p _).comp_sub_const y x).deriv
  have L := iteratedDeriv_mul (n:=i) (x:=P) (f:=fun y=>D 0 p (y-x)) (g:=fun y=>D 0 (-p) (y-0)) (by simp only [D_zero];fun_prop) (by simp only [D_zero];/-> ⊢ ContDiffAt ℝ (↑i) (fun y => rexp (- -p * (y - 0) ^ 2)) P -/ fun_prop)
  --> L : iteratedDeriv i ((fun y => D 0 p (y - x)) * fun y => D 0 (-p) (y - 0)) P = ∑ i_1 ∈ range (i + 1), ↑(i.choose i_1) * iteratedDeriv i_1 (fun y => D 0 p (y - x)) P * iteratedDeriv (i - i_1) (fun y => D 0 (-p) (y - 0)) P
  have e : (fun y=>D 0 p (y-x))*(fun y=>D 0 (-p) (y-0))=fun y=>exp (-p*x^2)*exp (2*p*x*y) := by
    ext y; simp only [Pi.mul_apply,D_zero,←exp_add];congr 1;/-> y : ℝ  ⊢ -p * (y - x) ^ 2 + - -p * (y - 0) ^ 2 = -p * x ^ 2 + 2 * p * x * y -/ ring
  rw [e,iteratedDeriv_const_mul_field,iteratedDeriv_exp_const_mul] at L
  --> L : rexp (-p * x ^ 2) * (fun s => (2 * p * x) ^ i * rexp (2 * p * x * s)) P = …
  simp only [d] at L
  --> L : rexp (-p * x ^ 2) * ((2 * p * x) ^ i * rexp (2 * p * x * P)) = ∑ x_1 ∈ range (i + 1), ↑(i.choose x_1) * D x_1 p (P - x) * D (i - x_1) (-p) (P - 0)
  apply mul_right_cancel₀ (b:=(2*p)^i*exp (p*P^2)) (by positivity)
  --> ⊢ x ^ i * rexp (-p * (P - x) ^ 2) * ((2 * p) ^ i * rexp (p * P ^ 2)) = (∑ t ∈ range (i + 1), eH p P i t * D t p (P - x)) * ((2 * p) ^ i * rexp (p * P ^ 2))
  refine Eq.trans ?_ (L.trans ?_)
  --> ⊢ … = rexp (-p * x ^ 2) * ((2 * p * x) ^ i * rexp (2 * p * x * P))
  · have : exp (-p*(P-x)^2)*exp (p*P^2)=exp (-p*x^2)*exp (2*p*x*P) := by simp only [←exp_add];congr 1;/-> ⊢ -p * (P - x) ^ 2 + p * P ^ 2 = -p * x ^ 2 + 2 * p * x * P -/ ring
    linear_combination (2*p*x)^i*this
  --> ⊢ ∑ x_1 ∈ range (i + 1), ↑(i.choose x_1) * D x_1 p (P - x) * D (i - x_1) (-p) (P - 0) = …
  rw [sum_mul];refine sum_congr rfl fun t _=>?_
  --> t : ℕ;  x✝ : t ∈ range (i + 1)
  --> ⊢ ↑(i.choose t) * D t p (P - x) * D (i - t) (-p) (P - 0) = eH p P i t * D t p (P - x) * ((2 * p) ^ i * rexp (p * P ^ 2))
  simp only [eH,D,sub_zero,neg_neg];/-> ⊢ ↑(i.choose t) * (qm_gauss_derivative t p (P - x) * rexp (-p * (P - x) ^ 2)) * (qm_gauss_derivative (i - t) (-p) P * rexp (p * P ^ 2)) = ↑(i.choose t) * qm_gauss_derivative (i - t) (-p) P / (2 * p) ^ i * (qm_gauss_derivative t p (P - x) * rexp (-p * (P - x) ^ 2)) * ((2 * p) ^ i * rexp (p * P ^ 2)) -/ field_simp
def mo (i j k:ℕ) (x:Space) := x 0^i*x 1^j*x 2^(2*k)
def gm (p:ℝ) (P:Space) (i j k:ℕ) (x:Space) := mo i j k x*exp (-p*‖x-P‖^2)
lemma gm_t {p} (hp:0<p) (P i j k) : Trial (gm p P i j k) := (Trial.gaussian (Proper.id.sub_const P) hp).tempered_mul (by unfold mo;/-> ⊢ Tempered fun x => x.ofLp 0 ^ i * x.ofLp 1 ^ j * x.ofLp 2 ^ (2 * k) -/ fun_prop)
lemma mon3 {p} (hp:0<p) (P i j k) {W:Space→ℝ} (hW:Weight W) : ∫ x,W x*gm p P i j k x=∑ t∈range (i+1),eH p (P 0) i t*∑ u∈range (j+1),eH p (P 1) j u*∑ v∈range (2*k+1),eH p (P 2) (2*k) v*∫ x,W x*hermiteGauss p ![t,u,v] (P-x) := by
  have I l : Integrable fun x=>W x*hermiteGauss p l (P-x) := by fun_prop (disch:=assumption)
  have S n (c:ℕ→ℝ) {f:ℕ→Space→ℝ} {v:ℕ→ℝ} (h:∀ t,Integrable (f t) ∧ ∫ x,f t x=v t) : Integrable (fun x=>∑ t∈range n,c t*f t x) ∧ ∫ x,∑ t∈range n,c t*f t x=∑ t∈range n,c t*v t :=
    ⟨integrable_finsetSum _ fun t _=>(h t).1.const_mul _,by rw [integral_finsetSum _ fun t _=>(h t).1.const_mul _];/-> n : ℕ;  c : ℕ → ℝ;  f : ℕ → Space → ℝ;  v : ℕ → ℝ;  h : ∀ (t : ℕ), Integrable (f t) volume ∧ ∫ (x : Space), f t x = v t  ⊢ ∑ i ∈ range n, ∫ (a : Space), c i * f i a ∂volume = ∑ t ∈ range n, c t * v t -/ simp only [integral_const_mul,h]⟩
  refine Eq.trans ?_ (S _ _ fun t=>S _ _ fun u=>S _ _ fun v=>⟨I ![t,u,v],rfl⟩).2
  --> ⊢ ∫ (x : Space), W x * gm p P i j k x = ∫ (x : Space), ∑ t ∈ range (i + 1), eH p (P.ofLp 0) i t * ∑ t_1 ∈ range (j + 1), eH p (P.ofLp 1) j t_1 * ∑ t_2 ∈ range (2 * k + 1), eH p (P.ofLp 2) (2 * k) t_2 * (W x * hermiteGauss p ![t, t_1, t_2] (P - x))
  congr 1;ext x
  --> x : Space  ⊢ W x * gm p P i j k x = …
  trans (x 0^i*exp (-p*(P 0-x 0)^2))*((x 1^j*exp (-p*(P 1-x 1)^2))*((x 2^(2*k)*exp (-p*(P 2-x 2)^2))*W x))
  --> ⊢ W x * gm p P i j k x = x.ofLp 0 ^ i * rexp (-p * (P.ofLp 0 - x.ofLp 0) ^ 2) * (x.ofLp 1 ^ j * rexp (-p * (P.ofLp 1 - x.ofLp 1) ^ 2) * (x.ofLp 2 ^ (2 * k) * rexp (-p * (P.ofLp 2 - x.ofLp 2) ^ 2) * W x))
  · rw [gm,norm_sub_rev,exp_norm_sq];simp only [mo,Fin.prod_univ_three,PiLp.sub_apply];/-> ⊢ W x * (x.ofLp 0 ^ i * x.ofLp 1 ^ j * x.ofLp 2 ^ (2 * k) * (… * … * …)) = x.ofLp 0 ^ i * rexp (-p * (P.ofLp 0 - x.ofLp 0) ^ 2) * (x.ofLp 1 ^ j * rexp (-p * (P.ofLp 1 - x.ofLp 1) ^ 2) * (x.ofLp 2 ^ (2 * k) * rexp (-p * (P.ofLp 2 - x.ofLp 2) ^ 2) * W x)) -/ ring
  --> ⊢ x.ofLp 0 ^ i * rexp (-p * (P.ofLp 0 - x.ofLp 0) ^ 2) * (x.ofLp 1 ^ j * rexp (-p * (P.ofLp 1 - x.ofLp 1) ^ 2) * (x.ofLp 2 ^ (2 * k) * rexp (-p * (P.ofLp 2 - x.ofLp 2) ^ 2) * W x)) = …
  simp only [mon1 hp,sum_mul]; simp only [mul_sum]; congr! 3
  --> a✝² : x✝² ∈ range (i + 1);  a✝¹ : x✝¹ ∈ range (j + 1);  a✝ : x✝ ∈ range (2 * k + 1)
  --> ⊢ eH p (P.ofLp 0) i x✝² * D x✝² p (P.ofLp 0 - x.ofLp 0) * (eH p (P.ofLp 1) j x✝¹ * D x✝¹ p (P.ofLp 1 - x.ofLp 1) * (eH p (P.ofLp 2) (2 * k) x✝ * D x✝ p (P.ofLp 2 - x.ofLp 2) * W x)) = eH p (P.ofLp 0) i x✝² * (eH p (P.ofLp 1) j x✝¹ * (eH p (P.ofLp 2) (2 * k) x✝ * (W x * hermiteGauss p ![x✝², x✝¹, x✝] (P - x))))
  simp [hermiteGauss_eq_prod,Fin.prod_univ_three];/-> ⊢ … = eH p (P.ofLp 0) i x✝² * (eH p (P.ofLp 1) j x✝¹ * (eH p (P.ofLp 2) (2 * k) x✝ * (W x * (D x✝² p (P.ofLp 0 - x.ofLp 0) * D x✝¹ p (P.ofLp 1 - x.ofLp 1) * D x✝ p (P.ofLp 2 - x.ofLp 2))))) -/ ring
lemma momS {p} (hp:0<p) (P i j k) : ∫ x,1*gm p P i j k x=√(π/p)^3*(eH p (P 0) i 0*eH p (P 1) j 0*eH p (P 2) (2*k) 0) := by
  have z t x : D t 0 x=if t=0 then 1 else 0 := by cases t <;> simp [D_zero,D_succ]
  have e l := hermiteGauss_gaussian (l:=l) (P:=P) (C:=0) hp le_rfl
  --> e : ∀ (l : Fin 3 → ℕ), ∫ (x : Space), rexp (-0 * ‖x - 0‖ ^ 2) * hermiteGauss p l (P - x) = √(π / (p + 0)) ^ 3 * hermiteGauss (p * 0 / (p + 0)) l (P - 0)
  simp only [neg_zero,zero_mul,exp_zero,mul_zero,zero_div,add_zero] at e
  --> e : ∀ (l : Fin 3 → ℕ), ∫ (x : Space), 1 * hermiteGauss p l (P - x) = √(π / p) ^ 3 * hermiteGauss 0 l (P - 0)
  rw [mon3 hp P i j k (W:=fun _=>1) (by fun_prop)]; simp only [e]
  --> ⊢ ∑ x ∈ range (i + 1), eH p (P.ofLp 0) i x * ∑ x_1 ∈ range (j + 1), eH p (P.ofLp 1) j x_1 * ∑ x_2 ∈ range (2 * k + 1), eH p (P.ofLp 2) (2 * k) x_2 * (√(π / p) ^ 3 * hermiteGauss 0 ![x, x_1, x_2] (P - 0)) = …
  have y t u v : hermiteGauss 0 ![t,u,v] (P-0)=D t 0 (P 0)*D u 0 (P 1)*D v 0 (P 2) := by simp [hermiteGauss_eq_prod,Fin.prod_univ_three]
  simp only [y,z];simp;/-> ⊢ eH p (P.ofLp 0) i 0 * (eH p (P.ofLp 1) j 0 * (eH p (P.ofLp 2) (2 * k) 0 * √(π / p) ^ 3)) = … -/ ring
def XX (p P d:ℝ) (i n:ℕ) := ∑ u∈range (min (i-n) n+1),eH p P i (n+u)*qm_gauss_coefficient (n+u) n d
lemma XXe (p P d i) (F:ℕ→ℝ) : ∑ n∈range (i+1),XX p P d i n*F n=∑ t∈range (i+1),eH p P i t*∑ n∈range (t+1),qm_gauss_coefficient t n d*F n := by
  trans ∑ n∈range (i+1),∑ t∈Ico n (i+1),eH p P i t*qm_gauss_coefficient t n d*F n
  --> ⊢ … = ∑ n ∈ range (i + 1), ∑ t ∈ Ico n (i + 1), eH p P i t * qm_gauss_coefficient t n d * F n
  · refine sum_congr rfl fun n hn=>?_
    --> n : ℕ;  hn : n ∈ range (i + 1)
    --> ⊢ XX p P d i n * F n = ∑ t ∈ Ico n (i + 1), eH p P i t * qm_gauss_coefficient t n d * F n
    rw [XX,sum_mul,sum_Ico_eq_sum_range]; rw [mem_range] at hn
    --> hn : n < i + 1
    --> ⊢ ∑ i_1 ∈ range (min (i - n) n + 1), eH p P i (n + i_1) * qm_gauss_coefficient (n + i_1) n d * F n = ∑ k ∈ range (i + 1 - n), eH p P i (n + k) * qm_gauss_coefficient (n + k) n d * F n
    refine sum_subset (range_mono (by omega)) fun u a b=>?_
    --> u : ℕ;  a : u ∈ range (i + 1 - n);  b : u ∉ range (min (i - n) n + 1)
    --> ⊢ eH p P i (n + u) * qm_gauss_coefficient (n + u) n d * F n = 0
    rw [mem_range] at a b; rw [coefficient_eq_zero (by omega)];/-> a : u < i + 1 - n;  b : ¬u < min (i - n) n + 1  ⊢ eH p P i (n + u) * 0 * F n = 0 -/ simp
  --> ⊢ ∑ n ∈ range (i + 1), ∑ t ∈ Ico n (i + 1), eH p P i t * qm_gauss_coefficient t n d * F n = …
  simp only [mul_sum,mul_assoc]; apply sum_comm'; simp;/-> ⊢ ∀ (x y : ℕ), x ≤ y → y ≤ i → x ≤ i -/ omega
lemma momC {p} (hp:0<p) (P C:Space) (i j k) : ∫ x,1/‖x-C‖*gm p P i j k x=2*π/p*∑ t∈range (i+1),XX p (P 0) (P 0-C 0) i t*∑ u∈range (j+1),XX p (P 1) (P 1-C 1) j u*∑ v∈range (2*k+1),XX p (P 2) (P 2-C 2) (2*k) v*((-2*p)^(t+u+v)*boys (t+u+v) (p*((P 0-C 0)^2+(P 1-C 1)^2+(P 2-C 2)^2))) := by
  have sw (s r:Finset ℕ) t d P i (F:ℕ→ℕ→ℝ) : ∑ n∈s,qm_gauss_coefficient t n d*∑ u∈r,eH p P i u*F n u=∑ u∈r,eH p P i u*∑ n∈s,qm_gauss_coefficient t n d*F n u := by
    simp only [mul_sum];rw [sum_comm];/-> ⊢ ∑ y ∈ r, ∑ x ∈ s, qm_gauss_coefficient t x d * (eH p P i y * F x y) = ∑ x ∈ r, ∑ i_1 ∈ s, eH p P i x * (qm_gauss_coefficient t i_1 d * F i_1 x) -/ simp only [mul_left_comm]
  rw [mon3 hp P i j k (by fun_prop)]; simp only [XXe]
  simp only [hermiteGauss_coulomb hp,mul_left_comm (eH _ _ _ _) (2*π/p),←mul_sum]
  simp only [hermiteCoulomb_eq_sum,Matrix.cons_val,PiLp.sub_apply]
  symm; simp only [mul_sum]; congr! 1; rw [sum_comm]; congr! 1
  --> a✝¹ : x✝¹ ∈ range (i + 1);  a✝ : x✝ ∈ range (j + 1)  ⊢ (long)
  rw [sum_congr rfl fun _ _=>sum_comm,sum_comm]
  simp only [zero_add]
  iterate 4 refine sum_congr rfl fun _ _=>?_
  --> a✝¹ : x✝⁹ ∈ range (i + 1);  a✝ : x✝⁸ ∈ range (j + 1);  x✝⁶ : x✝⁷ ∈ range (2 * k + 1)
  --> x✝⁴ : x✝⁵ ∈ range (x✝⁹ + 1);  x✝² : x✝³ ∈ range (x✝⁸ + 1);  x✝ : x✝¹ ∈ range (x✝⁷ + 1)  ⊢ (long)
  ring
lemma nz (a) : NX a 2=0 := by simp [NX]
def bs (s m:ℕ) := gm (al s) (nuc (ce s)) (ex s m) (ey s m) (ez s m)
def shl (f s:ℕ) (x:Space) := ∑ m∈range (nt f s),cf f s m*bs s m x
def fam (f:ℕ) (x:Space) := ∑ s∈range NS,shl f s x
def PP (s t k:ℕ) := (al s*NX (ce s) k+al t*NX (ce t) k)/(al s+al t)
def PV (s t:ℕ) : Space := !₂[PP s t 0,PP s t 1,PP s t 2]
lemma wsum {W:Space→ℝ} (hW:Weight W) {n m} {u v:ℕ→Space→ℝ} (a:∀ i<n,Trial (u i)) (b:∀ i< m,Trial (v i)) : ∫ x,W x*((∑ i∈range n,u i x)*∑ j∈range m,v j x)=∑ i∈range n,∑ j∈range m,∫ x,W x*(u i x*v j x) := by
  have I i (hi:i∈range n) j (hj:j∈range m) : Integrable fun x=>W x*(u i x*v j x) := by
    have := a i (mem_range.1 hi); have := b j (mem_range.1 hj); /-> this✝ : Trial (u i);  this : Trial (v j) -/ fun_prop
  simp only [sum_mul];simp only [mul_sum]
  --> ⊢ ∫ (x : Space), ∑ x_1 ∈ range n, ∑ i ∈ range m, W x * (u x_1 x * v i x) = …
  rw [integral_finsetSum _ fun i hi=>integrable_finsetSum _ (I i hi)]
  --> ⊢ ∑ i ∈ range n, ∫ (a : Space), ∑ i_1 ∈ range m, W a * (u i a * v i_1 a) = …
  exact sum_congr rfl fun i hi=>integral_finsetSum _ (I i hi)
lemma gm_s (p P i j k) : ContDiff ℝ (⊤:ℕ∞) (gm p P i j k) := by
  unfold gm mo;simp only [nsq,PiLp.sub_apply];/-> ⊢ ContDiff ℝ ↑⊤ fun x => x.ofLp 0 ^ i * x.ofLp 1 ^ j * x.ofLp 2 ^ (2 * k) * rexp (-p * ((x.ofLp 0 - P.ofLp 0) ^ 2 + (x.ofLp 1 - P.ofLp 1) ^ 2 + (x.ofLp 2 - P.ofLp 2) ^ 2)) -/ fun_prop
lemma lapsum (n) {u:ℕ→Space→ℝ} (h:∀ i,ContDiff ℝ (⊤:ℕ∞) (u i)) (x) : lap (fun y=>∑ i∈range n,u i y) x=∑ i∈range n,lap (u i) x := by
  induction n with
  --> ⊢ lap (fun y => ∑ i ∈ range 0, u i y) x = ∑ i ∈ range 0, lap (u i) x
  | zero => simpa using Harmonic.lap_const_mul (f:=u 0) 0 x
  --> i : lap (fun y => ∑ i ∈ range n, u i y) x = ∑ i ∈ range n, lap (u i) x
  --> ⊢ lap (fun y => ∑ i ∈ range (n + 1), u i y) x = ∑ i ∈ range (n + 1), lap (u i) x
  | succ n i => simp only [sum_range_succ];/-> ⊢ lap (fun y => ∑ i ∈ range n, u i y + u n y) x = ∑ i ∈ range n, lap (u i) x + lap (u n) x -/ rw [Harmonic.lap_add (ContDiff.sum fun i _=>h i) (h n),i]
lemma gm_lap (s i j x) : -lap (gm (al s) (nuc (ce s)) i j 0) x/2=∑ e∈range 10,lc s i j e*gm (al s) (nuc (ce s)) (sh i e 0) (sh j e 4) (if e=8 then 1 else 0) x := by
  let a := al s
  let A := nuc (ce s)
  let l : Fin 3→ℕ := ![i,j,0]
  let E (k:Fin 3) (y:ℝ) := exp (-a*(y-A k)^2)
  let f k (y:ℝ) := y^l k*E k y
  let g k (y:ℝ) := (l k*y^(l k-1)-2*a*(y-A k)*y^l k)*E k y
  let h k (y:ℝ) := (l k*(l k-1)*y^(l k-1-1)-4*a*l k*y^l k+4*a*A k*l k*y^(l k-1)+(4*a^2*(y-A k)^2-2*a)*y^l k)*E k y
  have dE k y : HasDerivAt (E k) (-2*a*(y-A k)*E k y) y := ((((hasDerivAt_id' y).sub_const (A k)).fun_pow 2).const_mul (-a)).exp.congr_deriv (by simp only [E];push_cast;/-> k : Fin 3;  y : ℝ  ⊢ rexp (-a * (y - A.ofLp k) ^ 2) * (-a * (2 * (y - A.ofLp k) ^ 1 * 1)) = -2 * a * (y - A.ofLp k) * rexp (-a * (y - A.ofLp k) ^ 2) -/ ring)
  have d1 k y : HasDerivAt (f k) (g k y) y := ((hasDerivAt_pow _ y).fun_mul (dE k y)).congr_deriv (by simp only [g];/-> k : Fin 3;  y : ℝ  ⊢ ↑(l k) * y ^ (l k - 1) * E k y + y ^ l k * (-2 * a * (y - A.ofLp k) * E k y) = (↑(l k) * y ^ (l k - 1) - 2 * a * (y - A.ofLp k) * y ^ l k) * E k y -/ ring)
  have d2 k y : HasDerivAt (g k) (h k y) y := ((((hasDerivAt_pow (l k-1) y).const_mul (l k:ℝ)).fun_sub ((((hasDerivAt_id' y).sub_const (A k)).const_mul (2*a)).fun_mul (hasDerivAt_pow (l k) y))).fun_mul (dE k y)).congr_deriv (by simp only [h];cases l k <;> (try simp only [Nat.add_sub_cancel]) <;> push_cast <;> ring)
  have e : gm a A i j 0=fun x=>∏ k,f k (x k) := by
    ext x;rw [gm,exp_norm_sq];simp [mo,f,E,l,Fin.prod_univ_three];/-> ⊢ x.ofLp 0 ^ i * x.ofLp 1 ^ j * (rexp (-(a * (x.ofLp 0 - A.ofLp 0) ^ 2)) * rexp (-(a * (x.ofLp 1 - A.ofLp 1) ^ 2)) * rexp (-(a * (x.ofLp 2 - A.ofLp 2) ^ 2))) = x.ofLp 0 ^ i * rexp (-(a * (x.ofLp 0 - A.ofLp 0) ^ 2)) * (x.ofLp 1 ^ j * rexp (-(a * (x.ofLp 1 - A.ofLp 1) ^ 2))) * rexp (-(a * (x.ofLp 2 - A.ofLp 2) ^ 2)) -/ ring
  have p k : pd (unit k) (pd (unit k) fun x:Space=>∏ k,f k (x k)) x=∏ j,if j=k then h j (x j) else f j (x j) := by
    rw [funext (pd_prod_coord d1 k),pd_prod_coord (f:=fun j y=>if j=k then g j y else f j y) (f':=fun j y=>if j=k then h j y else g j y) (fun j y=>by split_ifs;/-> e : gm a A i j✝ 0 = fun x => ∏ k, f k (x.ofLp k);  j : Fin 3;  y : ℝ;  h✝ : j = k  ⊢ HasDerivAt (fun y => g j y) (h j y) y -/ exacts [d2 j y,d1 j y])]
    --> ⊢ (∏ j, if j = k then if j = k then h j (x.ofLp j) else g j (x.ofLp j) else if j = k then g j (x.ofLp j) else f j (x.ofLp j)) = …
    simp +contextual
  rw [e]; rw [lap,sum_congr rfl fun k _=>p k]; simp only [gm,exp_norm_sq,Fin.sum_univ_three,Fin.prod_univ_three]
  simp [sum_range_succ,lc,l1,sh,mo,h,f,E,l,a,A,nuc,nz];ring
section
variable (H:Gau.Facts) {f g s t:ℕ}
include H
lemma term_t (hs:s<NS) (f m) : Trial fun x=>cf f s m*bs s m x := by
  have : Trial (bs s m) := gm_t (H.1 s hs).1 _ _ _ _
  fun_prop
lemma shl_t (hs:s<NS) (f) : Trial (shl f s) := Trial.sum _ fun m _=>term_t H hs f m
lemma fam_t (f) : Trial (fam f) := Trial.sum _ fun _ hs=>shl_t H (mem_range.1 hs) f
lemma pair (hf:f<9) (hg:g<9) (hs:s<NS) (ht:t<NS) {W:Space→ℝ} (hW:Weight W) (c:ℝ) (M:ℕ→ℕ→ℕ→ℝ)
 (h:∀ i j k,i+j+2*k≤dg f s+dg g t→k≤dz f s+dz g t→∫ x,W x*gm (al s+al t) (PV s t) i j k x=c*M i j k) :
 ∫ x,W x*(shl f s x*shl g t x)=exp (-(al s*al t/(al s+al t))*∑ k∈range 3,(NX (ce s) k-NX (ce t) k)^2)*c*∑ m∈range (nt f s),cf f s m*∑ n∈range (nt g t),cf g t n*M (ex s m+ex t n) (ey s m+ey t n) (ez s m+ez t n) := by
  generalize hK:exp (-(al s*al t/(al s+al t))*∑ k∈range 3,(NX (ce s) k-NX (ce t) k)^2)=K
  --> K : ℝ
  --> hK : rexp (-(al s * al t / (al s + al t)) * ∑ k ∈ range 3, (NX (ce s) k - NX (ce t) k) ^ 2) = K
  --> ⊢ ∫ (x : Space), W x * (shl f s x * shl g t x) = K * c * ∑ m ∈ range (nt f s), cf f s m * ∑ n ∈ range (nt g t), cf g t n * M (ex s m + ex t n) (ey s m + ey t n) (ez s m + ez t n)
  have e x : exp (-al s*‖x-nuc (ce s)‖^2)*exp (-al t*‖x-nuc (ce t)‖^2)=K*exp (-(al s+al t)*‖x-PV s t‖^2) := by
    have := add_pos (H.1 s hs).1 (H.1 t ht).1
    --> this : 0 < al s + al t
    simp only [←hK,←exp_add,nsq];congr 1;simp [sum_range_succ,nuc,PV,PP];field_simp;ring
  unfold shl;rw [wsum hW (fun m _=>term_t H hs f m) (fun m _=>term_t H ht g m)]
  --> ⊢ ∑ i ∈ range (nt f s), ∑ j ∈ range (nt g t), ∫ (x : Space), W x * (cf f s i * bs s i x * (cf g t j * bs t j x)) = …
  simp only [mul_sum];refine sum_congr rfl fun m hm=>sum_congr rfl fun n hn=>?_
  --> m : ℕ;  hm : m ∈ range (nt f s);  n : ℕ;  hn : n ∈ range (nt g t)
  --> ⊢ ∫ (x : Space), W x * (cf f s m * bs s m x * (cf g t n * bs t n x)) = K * c * (cf f s m * (cf g t n * …))
  have a := H.2.2.1 s hs f hf m (mem_range.1 hm)
  --> a : ex s m + ey s m + 2 * ez s m ≤ dg f s ∧ ez s m ≤ dz f s
  have b := H.2.2.1 t ht g hg n (mem_range.1 hn)
  --> b : ex t n + ey t n + 2 * ez t n ≤ dg g t ∧ ez t n ≤ dz g t
  trans K*cf f s m*cf g t n*(c*M (ex s m+ex t n) (ey s m+ey t n) (ez s m+ez t n))
  swap;/-> ⊢ K * cf f s m * cf g t n * (c * …) = K * c * (cf f s m * (cf g t n * M (ex s m + ex t n) (ey s m + ey t n) (ez s m + ez t n))) -/ ring
  --> ⊢ … = K * cf f s m * cf g t n * (c * …)
  rw [←h _ _ _ (by omega) (by omega),←integral_const_mul];congr 1;ext x
  --> x : Space
  --> ⊢ … = K * cf f s m * cf g t n * (W x * gm (al s + al t) (PV s t) (ex s m + ex t n) (ey s m + ey t n) (ez s m + ez t n) x)
  have := e x
  --> this : rexp (-al s * ‖x - nuc (ce s)‖ ^ 2) * rexp (-al t * ‖x - nuc (ce t)‖ ^ 2) = K * rexp (-(al s + al t) * ‖x - PV s t‖ ^ 2)
  simp only [bs,gm]
  --> ⊢ W x * (cf f s m * (mo (ex s m) (ey s m) (ez s m) x * rexp (-al s * ‖x - nuc (ce s)‖ ^ 2)) * (cf g t n * (mo (ex t n) (ey t n) (ez t n) x * rexp (-al t * ‖x - nuc (ce t)‖ ^ 2)))) = K * cf f s m * cf g t n * (W x * (mo (ex s m + ex t n) (ey s m + ey t n) (ez s m + ez t n) x * rexp (-(al s + al t) * ‖x - PV s t‖ ^ 2)))
  linear_combination (norm:=(simp only [mo];ring)) W x*cf f s m*cf g t n*mo (ex s m) (ey s m) (ez s m) x*mo (ex t n) (ey t n) (ez t n) x*this
lemma pS_eq (hf:f<9) (hg:g<9) (hs:s<NS) (ht:t<NS) : ∫ x,1*(shl f s x*shl g t x)=pS f g s t := by
  unfold pS;extract_lets p D Z P hp pp G X M
  --> p : ℝ;  D Z : ℕ;  P hp : ℕ → ℝ;  pp G X : ℕ → ℕ → ℝ;  M : ℕ → ℕ → ℕ → ℝ
  --> ⊢ … = rexp (-(al s * al t / p) * ∑ k ∈ range 3, (NX (ce s) k - NX (ce t) k) ^ 2) * √(π / p) ^ 3 * ∑ m ∈ range (nt f s), cf f s m * ∑ n ∈ range (nt g t), cf g t n * M (ex s m + ex t n) (ey s m + ey t n) (ez s m + ez t n)
  refine pair H hf hg hs ht (W:=fun _=>1) (by fun_prop) _ M fun i j k a b=>?_
  --> i j k : ℕ;  a : i + j + 2 * k ≤ dg f s + dg g t;  b : k ≤ dz f s + dz g t
  --> ⊢ ∫ (x : Space), 1 * gm (al s + al t) (PV s t) i j k x = √(π / p) ^ 3 * M i j k
  rw [momS (add_pos (H.1 s hs).1 (H.1 t ht).1)]
  --> ⊢ √(π / (al s + al t)) ^ 3 * (eH (al s + al t) ((PV s t).ofLp 0) i 0 * eH (al s + al t) ((PV s t).ofLp 1) j 0 * eH (al s + al t) ((PV s t).ofLp 2) (2 * k) 0) = √(π / p) ^ 3 * M i j k
  simp only [M,D,if_pos a,X,G,pp,hp,Ge];/-> ⊢ … = √(π / p) ^ 3 * (qm_gauss_derivative i (-p) (P 0) / (2 * p) ^ i * (qm_gauss_derivative j (-p) (P 1) / (2 * p) ^ j) * (qm_gauss_derivative (2 * k) (-p) (P 2) / (2 * p) ^ (2 * k))) -/ simp [eH,PV,PP,P,p]
lemma pC_eq {w} (hw:w<2) (a) (hf:f<9) (hg:g<9) (hs:s<NS) (ht:t<NS) : ∫ x,(if w=0 then 1/‖x-nuc a‖ else ‖x-nuc a‖)*(shl f s x*shl g t x)=pC w a f g s t := by
  have pos := add_pos (H.1 s hs).1 (H.1 t ht).1
  --> pos : 0 < al s + al t
  unfold pC;extract_lets p D Z P hp pp G dd B E X T eT top F FZ U N M
  --> p : ℝ;  D Z : ℕ;  P hp : ℕ → ℝ;  pp G dd : ℕ → ℕ → ℝ;  B E X : ℕ → ℕ → ℕ → ℝ;  T eT top : ℝ
  --> F : ℕ → ℝ;  FZ : ℕ → ℕ → ℝ;  U N M : ℕ → ℕ → ℕ → ℝ
  --> ⊢ … = rexp (-(al s * al t / p) * ∑ k ∈ range 3, (NX (ce s) k - NX (ce t) k) ^ 2) * (2 * π / p) * ∑ m ∈ range (nt f s), cf f s m * ∑ n ∈ range (nt g t), cf g t n * M (ex s m + ex t n) (ey s m + ey t n) (ez s m + ez t n)
  have eX k i n (h:n∈range (i+1)) (h':k<2 ∨ i≤2*Z) : X k i n=XX p (P k) (P k-NX a k) i n := by
    rw [mem_range] at h
    --> h : n < i + 1
    simp only [X,B,dd,BBe,E,G,pp,hp,Ge,XX];rw [if_pos ⟨by omega,h'⟩,sum_div]
    --> ⊢ ∑ i_1 ∈ range (min (i - n) n + 1), (if i < n + i_1 then 0 else CH i (n + i_1) * qm_gauss_derivative (i - (n + i_1)) (-p) (P k)) * qm_gauss_coefficient (n + i_1) n (P k - NX a k) / (2 * p) ^ i = ∑ u ∈ range (min (i - n) n + 1), eH p (P k) i (n + u) * qm_gauss_coefficient (n + u) n (P k - NX a k)
    refine sum_congr rfl fun u hu=>?_
    --> u : ℕ;  hu : u ∈ range (min (i - n) n + 1)
    --> ⊢ (if i < n + u then 0 else CH i (n + u) * qm_gauss_derivative (i - (n + u)) (-p) (P k)) * … / (2 * p) ^ i = eH p (P k) i (n + u) * qm_gauss_coefficient (n + u) n (P k - NX a k)
    rw [mem_range] at hu;rw [if_neg (by omega),eH,CH];/-> hu : u < min (i - n) n + 1  ⊢ ↑(i.choose (n + u)) * … * … / (2 * p) ^ i = ↑(i.choose (n + u)) * qm_gauss_derivative (i - (n + u)) (-p) (P k) / (2 * p) ^ i * … -/ ring
  have eN i j k (h:i+j+2*k≤D) (h':k≤Z) : ∫ x,1/‖x-nuc a‖*gm p (PV s t) i j k x=2*π/p*N i j k := by
    rw [momC pos];simp only [N,if_pos h]
    refine congrArg _ (sum_congr rfl fun t ht=>?_)
    --> ht✝ : t✝ < NS;  pos : 0 < al s + al t✝;  ht : t ∈ range (i + 1)  ⊢ (long)
    rw [eX _ _ _ ht (by omega)];rw [mem_range] at ht;simp only [U];rw [if_pos (by omega)]
    --> ht : t < i + 1  ⊢ (long)
    refine congrArg₂ _ rfl (sum_congr rfl fun u hu=>?_)
    --> u : ℕ;  hu : u ∈ range (j + 1)
    --> ⊢ XX (al s + al t✝) ((PV s t✝).ofLp 1) ((PV s t✝).ofLp 1 - (nuc a).ofLp 1) j u * ∑ x ∈ range (2 * k + 1), XX (al s + al t✝) ((PV s t✝).ofLp 2) ((PV s t✝).ofLp 2 - (nuc a).ofLp 2) (2 * k) x * ((-2 * (al s + al t✝)) ^ (t + u + x) * boys (t + u + x) ((al s + al t✝) * (((PV s t✝).ofLp 0 - (nuc a).ofLp 0) ^ 2 + ((PV s t✝).ofLp 1 - (nuc a).ofLp 1) ^ 2 + ((PV s t✝).ofLp 2 - (nuc a).ofLp 2) ^ 2))) = X 1 j u * FZ k (t + u)
    rw [eX _ _ _ hu (by omega)];rw [mem_range] at hu;simp only [FZ];rw [if_pos (by omega)]
    --> hu : u < j + 1
    --> ⊢ … = XX p (P 1) (P 1 - NX a 1) j u * ∑ u_1 ∈ range (2 * k + 1), X 2 (2 * k) u_1 * F (t + u + u_1)
    refine congrArg₂ _ rfl (sum_congr rfl fun v hv=>?_)
    --> v : ℕ;  hv : v ∈ range (2 * k + 1)
    --> ⊢ XX (al s + al t✝) ((PV s t✝).ofLp 2) ((PV s t✝).ofLp 2 - (nuc a).ofLp 2) (2 * k) v * ((-2 * (al s + al t✝)) ^ (t + u + v) * boys (t + u + v) …) = X 2 (2 * k) v * F (t + u + v)
    rw [eX _ _ _ hv (by omega)];rw [mem_range] at hv;simp only [F,eT,top];rw [boys_down (by omega)];/-> hv : v < 2 * k + 1  ⊢ … = XX p (P 2) (P 2 - NX a 2) (2 * k) v * ((-2 * p) ^ (t + u + v) * boys (t + u + v) T) -/ rfl
  refine pair H hf hg hs ht (by split_ifs <;> fun_prop) _ M fun i j k h h'=>?_
  --> i j k : ℕ;  h : i + j + 2 * k ≤ dg f s + dg g t;  h' : k ≤ dz f s + dz g t
  --> ⊢ ∫ (x : Space), … * gm (al s + al t) (PV s t) i j k x = 2 * π / p * M i j k
  by_cases w0:w=0
  --> w0 : w = 0
  · simp only [M,if_pos w0];/-> ⊢ ∫ (x : Space), 1 / ‖x - nuc a‖ * gm (al s + al t) (PV s t) i j k x = 2 * π / p * N i j k -/ exact eN _ _ _ (by omega) (by omega)
  --> w0 : ¬w = 0
  simp only [M,if_neg w0];rw [if_pos (by omega)]
  --> ⊢ ∫ (x : Space), ‖x - nuc a‖ * gm (al s + al t) (PV s t) i j k x = 2 * π / p * (N (i + 2) j k + N i (j + 2) k + N i j (k + 1) - 2 * (NX a 0 * N (i + 1) j k + NX a 1 * N i (j + 1) k) + N2 a * N i j k)
  let J i j k x := 1/‖x-nuc a‖*gm p (PV s t) i j k x
  have I i j k : Integrable (J i j k) := by have : Trial (gm p (PV s t) i j k) := gm_t pos _ i j k;simp only [J];/-> ⊢ Integrable (fun x => 1 / ‖x - nuc a‖ * gm p (PV s t) i j k x) volume -/ fun_prop
  have e x : ‖x-nuc a‖*gm (al s+al t) (PV s t) i j k x=J (i+2) j k x+J i (j+2) k x+J i j (k+1) x-2*(NX a 0*J (i+1) j k x+NX a 1*J i (j+1) k x)+N2 a*J i j k x := by
    have : ‖x-nuc a‖=1/‖x-nuc a‖*‖x-nuc a‖^2 := by simp [sq,←mul_assoc]
    rw [this,nsq];simp only [J,gm,mo,p,N2,PiLp.sub_apply,show nuc a 0=NX a 0 from rfl,show nuc a 1=NX a 1 from rfl,show nuc a 2=0 from nz a];ring
  change ∀ i j k,_→_→∫ x,J i j k x=_ at eN
  --> eN : ∀ (i j k : ℕ), i + j + 2 * k ≤ D → k ≤ Z → ∫ (x : Space), J i j k x = 2 * π / p * N i j k
  clear_value J
  simp (disch:=fun_prop) only [e,integral_add,integral_sub,integral_const_mul]
  --> ⊢ (((∫ (a : Space), J (i + 2) j k a) + ∫ (a : Space), J i (j + 2) k a) + ∫ (a : Space), J i j (k + 1) a) - 2 * ((NX a 0 * ∫ (a : Space), J (i + 1) j k a) + NX a 1 * ∫ (a : Space), J i (j + 1) k a) + N2 a * ∫ (a : Space), J i j k a = …
  iterate 6 rw [eN _ _ _ (by omega) (by omega)]
  --> ⊢ 2 * π / p * N (i + 2) j k + 2 * π / p * N i (j + 2) k + 2 * π / p * N i j (k + 1) - 2 * (NX a 0 * (2 * π / p * N (i + 1) j k) + NX a 1 * (2 * π / p * N i (j + 1) k)) + N2 a * (2 * π / p * N i j k) = …
  ring
lemma symsum {W:Space→ℝ} (hW:Weight W) (p:ℕ→ℕ→ℝ) (h:∀ s t,s<NS→t<NS→∫ x,W x*(shl f s x*shl f t x)=p s t) : ∫ x,W x*fam f x^2=∑ s∈range NS,(p s s+2*∑ t∈range s,p s t) := by
  have k (q:ℕ→ℕ→ℝ) (h:∀ s t,q s t=q t s) n : ∑ s∈range n,∑ t∈range n,q s t=∑ s∈range n,(q s s+2*∑ t∈range s,q s t) := by
    induction n with
    --> ⊢ ∑ s ∈ range 0, ∑ t ∈ range 0, q s t = ∑ s ∈ range 0, (q s s + 2 * ∑ t ∈ range s, q s t)
    | zero => simp
    --> i : ∑ s ∈ range n, ∑ t ∈ range n, q s t = ∑ s ∈ range n, (q s s + 2 * ∑ t ∈ range s, q s t)
    --> ⊢ ∑ s ∈ range (n + 1), ∑ t ∈ range (n + 1), q s t = ∑ s ∈ range (n + 1), (q s s + 2 * ∑ t ∈ range s, q s t)
    | succ n i => simp only [sum_range_succ];rw [sum_add_distrib,i];simp only [h _ n];/-> ⊢ ∑ s ∈ range n, (q s s + 2 * ∑ t ∈ range s, q s t) + ∑ x ∈ range n, q n x + (∑ x ∈ range n, q n x + q n n) = ∑ s ∈ range n, (q s s + 2 * ∑ t ∈ range s, q s t) + (q n n + 2 * ∑ x ∈ range n, q n x) -/ ring
  simp only [sq,fam];rw [wsum hW (fun s h=>shl_t H h f) (fun s h=>shl_t H h f),k _ (by simp [mul_comm])]
  --> ⊢ ∑ s ∈ range NS, ((∫ (x : Space), W x * (shl f s x * shl f s x)) + 2 * ∑ t ∈ range s, ∫ (x : Space), W x * (shl f s x * shl f t x)) = …
  refine sum_congr rfl fun s hs=>?_
  --> s : ℕ;  hs : s ∈ range NS  ⊢ … + … = p s s + 2 * ∑ t ∈ range s, p s t
  rw [mem_range] at hs;/-> hs : s < NS -/ rw [h s s hs hs,sum_congr rfl fun t ht=>h s t hs ((mem_range.1 ht).trans hs)]
lemma tS_eq (hf:f<9) : ∫ x,fam f x^2=tS f := by
  simpa only [one_mul,tS] using symsum H (W:=fun _=>1) (by fun_prop) _ fun s t=>pS_eq H hf hf
lemma tV_eq (a) : VV a (fam 5)=tC 0 a 5 := symsum H (by fun_prop) _ fun s t=>pC_eq H (w:=0) (by omega) a (by omega) (by omega)
lemma tR_eq {a} (h:a<5) : ∫ x,‖x-nuc a‖*fam a x^2=tC 1 a a := symsum H (by fun_prop) _ fun s t=>pC_eq H (w:=1) (by omega) a (by omega) (by omega)
lemma tX_eq (hg:g<9) : ∫ x,fam g x*fam 5 x=tX g := by
  refine Eq.trans (by simp only [one_mul,mul_comm (fam g _)];rfl) ((wsum (W:=fun _=>1) (by fun_prop) (fun s h=>shl_t H h 5) (fun s h=>shl_t H h g)).trans ?_)
  --> ⊢ ∑ i ∈ range NS, ∑ j ∈ range NS, ∫ (x : Space), 1 * (shl 5 i x * shl g j x) = tX g
  exact sum_congr rfl fun s hs=>sum_congr rfl fun t ht=>pS_eq H (by omega) hg (mem_range.1 hs) (mem_range.1 ht)
lemma shl0 (hf:f<6) (hs:s<NS) (x) : shl f s x=∑ m∈range (nt 6 s),c0 f s m*bs s m x := by
  refine sum_subset_zero_on_sdiff (range_mono (H.2.1 s hs f (by omega))) (fun m h=>?_) fun m h=>by simp [cf,hf,mem_range.1 h]
  --> m : ℕ;  h : m ∈ range (nt 6 s) \ range (nt f s)  ⊢ c0 f s m * bs s m x = 0
  have : ¬m<nt f s := by grind
  simp [c0,this]
omit H in
lemma shl1 (x) : shl f s x=∑ m∈range (nt f s),(if f<6 then c0 f s m else if f=7 then cT s m else if f=8 then cH s m else cT s m-EE*c0 5 s m-cH s m)*bs s m x := sum_congr rfl fun m h=>by rw [cf,if_pos (mem_range.1 h)]
lemma fam8 (x) : fam 8 x=∑ a∈range 5,fam a x := by
  unfold fam;rw [sum_comm];refine sum_congr rfl fun s hs=>?_
  --> s : ℕ;  hs : s ∈ range NS  ⊢ shl 8 s x = ∑ x_1 ∈ range 5, shl x_1 s x
  rw [mem_range] at hs
  --> hs : s < NS
  rw [sum_congr rfl fun a (h:a∈range 5)=>shl0 H (f:=a) (by grind) hs x,shl1,sum_comm];/-> ⊢ ∑ m ∈ range (nt 8 s), (if 8 < 6 then c0 8 s m else if 8 = 7 then cT s m else if 8 = 8 then cH s m else cT s m - EE * c0 5 s m - cH s m) * bs s m x = ∑ y ∈ range (nt 6 s), ∑ x_1 ∈ range 5, c0 x_1 s y * bs s y x -/ simp [(H.1 s hs).2,cH,sum_mul]
lemma fam6 (x) : fam 6 x=fam 7 x-EE*fam 5 x-fam 8 x := by
  simp only [fam,mul_sum,←sum_sub_distrib];refine sum_congr rfl fun s hs=>?_
  --> s : ℕ;  hs : s ∈ range NS  ⊢ shl 6 s x = shl 7 s x - EE * shl 5 s x - shl 8 s x
  rw [mem_range] at hs
  --> hs : s < NS
  rw [shl0 H (f:=5) (by omega) hs];/-> ⊢ shl 6 s x = shl 7 s x - EE * ∑ m ∈ range (nt 6 s), c0 5 s m * bs s m x - shl 8 s x -/ simp [shl1,(H.1 s hs).2,sub_mul,mul_sum,mul_assoc]
lemma fam7 {w} (hw:Trial w) : form₁ (fun _=>0) (fam 5) w=∫ x,fam 7 x*w x := by
  have a s m : ContDiff ℝ (⊤:ℕ∞) fun x=>cf 5 s m*bs s m x := contDiff_const.mul (gm_s _ _ _ _ _)
  have b s : ContDiff ℝ (⊤:ℕ∞) (shl 5 s) := ContDiff.sum fun m _=>a s m
  refine green₁ [] (by fun_prop) (fam_t H 5) hw (by have := fam_t H 7;fun_prop) (fun x _=>(contDiff_infty.1 (ContDiff.sum fun s _=>b s) 2).contDiffAt) fun x _=>?_
  --> x : Space;  x✝ : x ∉ []  ⊢ -lap (fam 5) x / 2 + 0 * fam 5 x = fam 7 x
  unfold fam;rw [zero_mul,add_zero,lapsum _ b,←sum_neg_distrib,sum_div];refine sum_congr rfl fun s hs=>?_
  --> s : ℕ;  hs : s ∈ range NS  ⊢ -lap (shl 5 s) x / 2 = shl 7 s x
  rw [mem_range] at hs
  --> hs : s < NS
  rw [shl1,(H.1 s hs).2.1];unfold shl;rw [lapsum _ (a s),←sum_neg_distrib,sum_div]
  --> ⊢ ∑ i ∈ range (nt 5 s), -lap (fun x => cf 5 s i * bs s i x) x / 2 = ∑ m ∈ range (nt 6 s), (if 7 < 6 then c0 7 s m else if 7 = 7 then cT s m else if 7 = 8 then cH s m else cT s m - EE * c0 5 s m - cH s m) * bs s m x
  simp only [Nat.reduceLT,↓reduceIte,cT,sum_mul];rw [sum_comm];refine sum_congr rfl fun n hn=>?_
  --> n : ℕ;  hn : n ∈ range (nt 5 s)
  --> ⊢ -lap (fun x => cf 5 s n * bs s n x) x / 2 = ∑ x_1 ∈ range (nt 6 s), ∑ i ∈ range 10, (if ix s n i = x_1 then c0 5 s n * lc s (ex s n) (ey s n) i else 0) * bs s x_1 x
  rw [mem_range] at hn
  --> hn : n < nt 5 s
  have k := H.2.2.2.1 s hs n hn
  --> k : ∀ e < 10, ez s n = 0 ∧ ix s n e < nt 6 s ∧ ex s (ix s n e) = sh (ex s n) e 0 ∧ ey s (ix s n e) = sh (ey s n) e 4 ∧ ez s (ix s n e) = if e = 8 then 1 else 0
  rw [Harmonic.lap_const_mul,←mul_neg,mul_div_assoc,bs,(k 0 (by omega)).1,gm_lap,mul_sum,sum_comm]
  --> ⊢ ∑ i ∈ range 10, cf 5 s n * (lc s (ex s n) (ey s n) i * gm (al s) (nuc (ce s)) (sh (ex s n) i 0) (sh (ey s n) i 4) (if i = 8 then 1 else 0) x) = ∑ y ∈ range 10, ∑ x_1 ∈ range (nt 6 s), (if ix s n y = x_1 then c0 5 s n * lc s (ex s n) (ey s n) y else 0) * bs s x_1 x
  refine sum_congr rfl fun e he=>?_
  --> e : ℕ;  he : e ∈ range 10
  --> ⊢ cf 5 s n * (lc s (ex s n) (ey s n) e * gm (al s) (nuc (ce s)) (sh (ex s n) e 0) (sh (ey s n) e 4) (if e = 8 then 1 else 0) x) = ∑ x_1 ∈ range (nt 6 s), (if ix s n e = x_1 then c0 5 s n * lc s (ex s n) (ey s n) e else 0) * bs s x_1 x
  simp [k e (mem_range.1 he),bs,cf,hn,mul_assoc]
end
end
end

-- Module Main
def Main.Facts : Prop :=
  ((((Numerics.«vd» / (0.075 : ℝ)) + (Numerics.«vR» / (0.11 : ℝ)))) ≤ Numerics.«ve») ∧
  (((Numerics.«tX» (7 : ℕ)) + ((2.31125 : ℝ) * Numerics.«vS»)) < ((1.075 : ℝ) * Numerics.«vV»)) ∧
  ((1.3789569957477248071880729312000774 : ℝ) ≤ (Numerics.«EE» + Numerics.«rep»)) ∧
  (Numerics.«ve» < ((((1.3789569957477248071963239312000784 : ℝ) - Numerics.«rep») - Numerics.«EE») * Numerics.«vS»)) ∧
  True
theorem Facts.Gap (h : _root_.Facts) : Gap.Facts :=
  ⟨h.1, trivial⟩
theorem Facts.Gau (h : _root_.Facts) : Gau.Facts :=
  ⟨h.2.1, h.2.2.1, h.2.2.2.1, h.2.2.2.2.1, trivial⟩
theorem Facts.Main (h : _root_.Facts) : Main.Facts :=
  ⟨h.2.2.2.2.2.1, h.2.2.2.2.2.2.1, h.2.2.2.2.2.2.2.1, h.2.2.2.2.2.2.2.2.1, trivial⟩
section
noncomputable section
open QM Finset Real Numerics
set_option maxHeartbeats 1000000
def pot (c:ℝ) (x:Space) := c-∑ a∈range 5,1/‖x-nuc a‖
lemma pot_w (c) : Weight (pot c) := by unfold pot;/-> ⊢ Weight fun x => c - ∑ a ∈ range 5, 1 / ‖x - nuc a‖ -/ fun_prop
lemma pot_e (c) {f g} (hf:Trial f) (hg:Trial g) : form₁ (pot c) f g=form₁ (fun _=>0) f g+c*(∫ x,f x*g x)-∑ a∈range 5,∫ x,1/‖x-nuc a‖*(f x*g x) := by
  rw [form₁_eq (pot_w c) hf hg,form₁_eq (by fun_prop) hf hg]
  --> ⊢ ∑ k, (∫ (x : Space), pd (unit k) f x * pd (unit k) g x) / 2 + ∫ (x : Space), pot c x * (f x * g x) = ((∑ k, (∫ (x : Space), pd (unit k) f x * pd (unit k) g x) / 2 + ∫ (x : Space), 0 * (f x * g x)) + c * ∫ (x : Space), f x * g x) - …
  simp only [pot,sub_mul,sum_mul,zero_mul,integral_zero]
  --> ⊢ … + ∫ (x : Space), c * (f x * g x) - ∑ i ∈ range 5, 1 / ‖x - nuc i‖ * (f x * g x) = (… + 0 + c * ∫ (x : Space), f x * g x) - …
  rw [integral_sub (by fun_prop) (by fun_prop),integral_const_mul,integral_finsetSum _ (fun _ _=>by fun_prop)];/-> ⊢ … + ((c * ∫ (a : Space), f a * g a) - ∑ i ∈ range 5, ∫ (a : Space), 1 / ‖a - nuc i‖ * (f a * g a)) = … -/ ring
lemma pot_s (c) {f} (hf:Trial f) : form₁ (pot c) f f=form₁ (fun _=>0) f f+c*(∫ x,f x^2)-∑ a∈range 5,VV a f := by simp only [pot_e c hf hf,VV,sq]
lemma psi_e (G:Gau.Facts) (c) : form₁ (pot c) (fam 5) (fam 5)=ve+(c+EE)*vS := by
  rw [pot_s c (fam_t G 5),fam7 G (fam_t G 5),tX_eq G (by omega),tS_eq G (by omega)];simp only [tV_eq G,ve,vS,vV];/-> ⊢ tX 7 + c * tS 5 - ∑ x ∈ range 5, tC 0 x 5 = tX 7 - EE * tS 5 - ∑ x ∈ range 5, tC 0 x 5 + (c + EE) * tS 5 -/ ring
lemma low (P:Gap.Facts) (G:Gau.Facts) (M:Main.Facts) {f} (hf:Trial f) : 0≤form₁ (pot (-EE)) f f := by
  obtain ⟨l,L,gp⟩ := gap P
  --> l : (Space → ℝ) → ℝ;  L : LinearOn Trial l
  --> gp : ∀ (f : Space → ℝ), Trial f → l f = 0 → 1.075 * ∑ a ∈ range 5, VV a f ≤ AA f f
  obtain ⟨m1,m2,-⟩ := M
  --> m1 : vd / 75e-3 + vR / 0.11 ≤ ve;  m2 : tX 7 + 2.31125 * vS < 1.075 * vV
  have t5 := fam_t G 5
  --> t5 : Trial (fam 5)
  have t6 := fam_t G 6
  --> t6 : Trial (fam 6)
  have t7 := fam_t G 7
  --> t7 : Trial (fam 7)
  have t8 := fam_t G 8
  --> t8 : Trial (fam 8)
  have Ae {f} (hf:Trial f) : AA f f=form₁ (fun _=>0) f f+2.15^2/2*∫ x,f x^2 := by
    rw [AA,form₁_self (by fun_prop) hf,form₁_self (by fun_prop) hf];/-> ⊢ (∫ (x : Space), gradSq f x) / 2 + ∫ (x : Space), 2.15 ^ 2 / 2 * f x ^ 2 = ((∫ (x : Space), gradSq f x) / 2 + ∫ (x : Space), 0 * f x ^ 2) + … -/ simp [integral_const_mul]
  --> Ae : ∀ {f : Space → ℝ}, Trial f → AA f f = form₁ (fun x => 0) f f + 2.15 ^ 2 / 2 * ∫ (x : Space), f x ^ 2
  have n : l (fam 5)≠0 := fun h=>by
    --> h : l (fam 5) = 0  ⊢ False
    have := gp _ t5 h
    --> this : 1.075 * ∑ a ∈ range 5, VV a (fam 5) ≤ AA (fam 5) (fam 5)
    rw [Ae t5,fam7 G t5,tX_eq G (by omega),tS_eq G (by omega)] at this
    --> this : 1.075 * ∑ a ∈ range 5, VV a (fam 5) ≤ tX 7 + 2.15 ^ 2 / 2 * tS 5
    simp only [tV_eq G,vS,vV] at this m2;/-> m2 : tX 7 + 2.31125 * tS 5 < 1.075 * ∑ a ∈ range 5, tC 0 a 5;  this : 1.075 * ∑ x ∈ range 5, tC 0 x 5 ≤ tX 7 + 2.15 ^ 2 / 2 * tS 5 -/ linarith
  have Q := (isL2Form_form₁ (pot_w (-EE))).toIsForm
  --> Q : IsForm Trial (form₁ (pot (-EE)))
  obtain ⟨t,w,hw,z,rfl⟩ : ∃ (t:ℝ) (w:Space→ℝ),Trial w ∧ l w=0 ∧ f=t•fam 5+w :=
    ⟨l f/l (fam 5),(-(l f/l (fam 5)))•fam 5+f,Q.closed _ _ _ t5 hf,by rw [L _ _ _ t5 hf];field_simp;ring,by simp⟩
  --> ⊢ 0 ≤ form₁ (pot (-EE)) (t • fam 5 + w) (t • fam 5 + w)
  rw [Q.linear _ hf _ _ _ t5 hw,Q.symm _ _ hf t5,Q.symm _ _ hf hw,Q.linear _ t5 _ _ _ t5 hw,Q.linear _ hw _ _ _ t5 hw,Q.symm _ _ hw t5,psi_e G,pot_s _ hw,pot_e _ t5 hw,fam7 G hw]
  --> ⊢ 0 ≤ t * (t * (ve + (-EE + EE) * vS) + (((∫ (x : Space), fam 7 x * w x) + -EE * ∫ (x : Space), fam 5 x * w x) - ∑ a ∈ range 5, ∫ (x : Space), 1 / ‖x - nuc a‖ * (fam 5 x * w x))) + (t * (((∫ (x : Space), fam 7 x * w x) + -EE * ∫ (x : Space), fam 5 x * w x) - ∑ a ∈ range 5, ∫ (x : Space), 1 / ‖x - nuc a‖ * (fam 5 x * w x)) + ((form₁ (fun x => 0) w w + -EE * ∫ (x : Space), w x ^ 2) - ∑ a ∈ range 5, VV a w))
  have g := gp w hw z
  --> g : 1.075 * ∑ a ∈ range 5, VV a w ≤ AA w w
  rw [Ae hw] at g
  --> g : 1.075 * ∑ a ∈ range 5, VV a w ≤ form₁ (fun x => 0) w w + 2.15 ^ 2 / 2 * ∫ (x : Space), w x ^ 2
  have e8 {w} (hw:Trial w) : ∑ a∈range 5,∫ x,fam a x*w x=∫ x,fam 8 x*w x := by
    simp only [fam8 G,sum_mul];/-> ⊢ ∑ a ∈ range 5, ∫ (x : Space), fam a x * w x = ∫ (x : Space), ∑ i ∈ range 5, fam i x * w x -/ rw [integral_finsetSum _ fun a _=>by have := fam_t G a;/-> a : ℕ;  x✝ : a ∈ range 5;  this : Trial (fam a)  ⊢ Integrable (fun x => fam a x * w x) volume -/ fun_prop]
  have e6 : ∫ x,fam 6 x*w x=(∫ x,fam 7 x*w x)-EE*(∫ x,fam 5 x*w x)-∫ x,fam 8 x*w x := by
    simp (disch:=fun_prop) only [fam6 G,sub_mul,mul_assoc,integral_sub,integral_const_mul]
  have r : 0≤∫ x,0.11*w x^2+2*t*(fam 6 x*w x)+t^2/0.11*fam 6 x^2 := integral_nonneg fun x=>by
    --> x : Space  ⊢ 0 x ≤ 0.11 * w x ^ 2 + 2 * t * (fam 6 x * w x) + t ^ 2 / 0.11 * fam 6 x ^ 2
    have := sq_nonneg (0.11*w x+t*fam 6 x)
    --> this : 0 ≤ (0.11 * w x + t * fam 6 x) ^ 2
    simp only [Pi.zero_apply];/-> ⊢ 0 ≤ 0.11 * w x ^ 2 + 2 * t * (fam 6 x * w x) + t ^ 2 / 0.11 * fam 6 x ^ 2 -/ linear_combination (100/11)*this
  simp (disch:=fun_prop) only [integral_add,integral_const_mul] at r
  --> r : 0 ≤ ((0.11 * ∫ (a : Space), w a ^ 2) + 2 * t * ∫ (a : Space), fam 6 a * w a) + t ^ 2 / 0.11 * ∫ (a : Space), fam 6 a ^ 2
  rw [e6,tS_eq G (by omega)] at r
  --> r : 0 ≤ (0.11 * ∫ (a : Space), w a ^ 2) + 2 * t * (((∫ (x : Space), fam 7 x * w x) - EE * ∫ (x : Space), fam 5 x * w x) - ∫ (x : Space), fam 8 x * w x) + t ^ 2 / 0.11 * tS 6
  have k a (ha:a∈range 5) : 0≤0.075*VV a w+2*t*((∫ x,fam a x*w x)-∫ x,1/‖x-nuc a‖*(fam 5 x*w x))+t^2/0.075*(tC 1 a a-2*(∫ x,fam a x*fam 5 x)+tC 0 a 5) := by
    have ta := fam_t G a
    --> ta : Trial (fam a)
    have : 0≤∫ x,0.075*(1/‖x-nuc a‖*w x^2)+2*t*(fam a x*w x-1/‖x-nuc a‖*(fam 5 x*w x))+t^2/0.075*(‖x-nuc a‖*fam a x^2-2*(fam a x*fam 5 x)+1/‖x-nuc a‖*fam 5 x^2) := by
      apply integral_nonneg_of_ae
      --> ⊢ 0 ≤ᵐ[volume] fun x => …
      filter_upwards [volume.ae_ne (nuc a)] with x hx
      --> x : Space;  hx : x ≠ nuc a
      --> ⊢ 0 x ≤ 75e-3 * (1 / ‖x - nuc a‖ * w x ^ 2) + 2 * t * (fam a x * w x - 1 / ‖x - nuc a‖ * (fam 5 x * w x)) + t ^ 2 / 75e-3 * (‖x - nuc a‖ * fam a x ^ 2 - 2 * (fam a x * fam 5 x) + 1 / ‖x - nuc a‖ * fam 5 x ^ 2)
      have : 0<‖x-nuc a‖ := by simpa [sub_eq_zero]
      refine le_of_le_of_eq (b:=(0.075*w x+t*(‖x-nuc a‖*fam a x-fam 5 x))^2/‖x-nuc a‖/0.075) (by simp only [Pi.zero_apply];positivity) ?_
      --> ⊢ (75e-3 * w x + t * (‖x - nuc a‖ * fam a x - fam 5 x)) ^ 2 / ‖x - nuc a‖ / 75e-3 = …
      field_simp;/-> ⊢ … = 75e-3 * w x * (75e-3 * w x + t * (‖x - nuc a‖ * fam a x - fam 5 x) * 2) + t ^ 2 * (‖x - nuc a‖ * fam a x * (‖x - nuc a‖ * fam a x - fam 5 x * 2) + fam 5 x ^ 2) -/ ring
    simp (disch:=fun_prop) only [integral_add,integral_sub,integral_const_mul] at this
    --> this : 0 ≤ (75e-3 * ∫ (a_1 : Space), 1 / ‖a_1 - nuc a‖ * w a_1 ^ 2) + 2 * t * ((∫ (a_1 : Space), fam a a_1 * w a_1) - ∫ (a_1 : Space), 1 / ‖a_1 - nuc a‖ * (fam 5 a_1 * w a_1)) + t ^ 2 / 75e-3 * (((∫ (a_1 : Space), ‖a_1 - nuc a‖ * fam a a_1 ^ 2) - 2 * ∫ (a_1 : Space), fam a a_1 * fam 5 a_1) + ∫ (a_1 : Space), 1 / ‖a_1 - nuc a‖ * fam 5 a_1 ^ 2)
    rw [←tR_eq G (mem_range.1 ha),←tV_eq G];/-> ⊢ 0 ≤ … + t ^ 2 / 75e-3 * (((∫ (x : Space), ‖x - nuc a‖ * fam a x ^ 2) - …) + VV a (fam 5)) -/ exact this
  have s := sum_nonneg k
  --> s : 0 ≤ ∑ i ∈ range 5, (75e-3 * VV i w + 2 * t * ((∫ (x : Space), fam i x * w x) - ∫ (x : Space), 1 / ‖x - nuc i‖ * (fam 5 x * w x)) + t ^ 2 / 75e-3 * ((tC 1 i i - 2 * ∫ (x : Space), fam i x * fam 5 x) + tC 0 i 5))
  simp only [sum_add_distrib,sum_sub_distrib,←mul_sum] at s
  --> s : 0 ≤ 75e-3 * ∑ i ∈ range 5, VV i w + 2 * t * ((∑ x ∈ range 5, ∫ (x_1 : Space), fam x x_1 * w x_1) - ∑ x ∈ range 5, ∫ (x_1 : Space), 1 / ‖x_1 - nuc x‖ * (fam 5 x_1 * w x_1)) + t ^ 2 / 75e-3 * ((∑ x ∈ range 5, tC 1 x x - 2 * ∑ i ∈ range 5, ∫ (x : Space), fam i x * fam 5 x) + ∑ x ∈ range 5, tC 0 x 5)
  rw [e8 hw,e8 t5,tX_eq G (by omega)] at s
  --> s : 0 ≤ 75e-3 * ∑ i ∈ range 5, VV i w + 2 * t * ((∫ (x : Space), fam 8 x * w x) - …) + t ^ 2 / 75e-3 * (∑ x ∈ range 5, tC 1 x x - 2 * tX 8 + ∑ x ∈ range 5, tC 0 x 5)
  have p : 0≤(-EE-2.42125)*∫ x,w x^2 := mul_nonneg (by norm_num [EE]) (by positivity)
  have m := mul_le_mul_of_nonneg_left m1 (sq_nonneg t)
  --> m : t ^ 2 * (vd / 75e-3 + vR / 0.11) ≤ t ^ 2 * ve
  simp only [vd,vR,vV] at m
  --> m : t ^ 2 * ((∑ a ∈ range 5, tC 1 a a - 2 * tX 8 + ∑ a ∈ range 5, tC 0 a 5) / 75e-3 + tS 6 / 0.11) ≤ t ^ 2 * ve
  linear_combination s+r+g+p+m
lemma int1 (F:Space→ℝ) : ∫ x:Config 1,F (x 0)=∫ x,F x := (volume_preserving_funUnique (Fin 1) Space).integral_comp' F
lemma en1 {f:Space→ℝ} (hf:Differentiable ℝ f) : (molecule 1 1 nuclei).energy (fun x=>f (x 0))=form₁ (pot rep) f f := by
  have n : nuclei=nucleiOf 5 (fun _=>1) NX := by simp [nuclei,nucleiOf,List.range_succ,NX]
  --> n : nuclei = nucleiOf 5 (fun x => 1) NX
  rw [←form_self,form,form₁,←int1];congr 1;ext x
  --> x : Config 1
  --> ⊢ ∑ i, ∑ k, pd (unitOf i k) (fun x => f (x 0)) x * pd (unitOf i k) (fun x => f (x 0)) x / (2 * (molecule 1 1 nuclei).mass i) + (molecule 1 1 nuclei).potential x * (f (x 0) * f (x 0)) = ∑ k, pd (unit k) f (x 0) * pd (unit k) f (x 0) / 2 + pot rep (x 0) * (f (x 0) * f (x 0))
  simp only [molecule,coulomb,n,nuclearRepulsion_nucleiOf,sum_nucleiOf,pd_particle _ 0 _ (hf _),Fin.sum_univ_one,if_true,mul_one,pot,rep,nuc,show Iio (0:Fin 1)=∅ from rfl,sum_empty];ring
theorem main : Facts → Claim (1.3789569957477248071880729312000774) ∧ ¬Claim (1.3789569957477248071963239312000784) := by
  intro h
  --> h : Facts
  have R := regular_molecule 1 1 nuclei
  --> R : Regular (molecule 1 1 nuclei)
  obtain ⟨-,-,m3,m4,-⟩ := h.Main
  --> m3 : 1.3789569957477248071880729312000774 ≤ EE + rep
  --> m4 : ve < (1.3789569957477248071963239312000784 - rep - EE) * vS
  constructor
  --> ⊢ Claim 1.3789569957477248071880729312000774
  · refine R.le_groundEnergy_iff.2 fun ψ t _=>?_
    --> ψ : (Fin 1 → Space) → ℝ;  t : Test ψ;  x✝ : (molecule 1 1 nuclei).Allowed ψ
    --> ⊢ 1.3789569957477248071880729312000774 * ∫ (x : Fin 1 → Space), ψ x ^ 2 ≤ (molecule 1 1 nuclei).energy ψ
    obtain ⟨f,tf,rfl⟩ : ∃ f:Space→ℝ,Test f ∧ ψ=fun x=>f (x 0) :=
      ⟨fun y=>ψ fun _=>y,⟨t.smooth.comp (by fun_prop),t.compact.comp_homeomorph (Homeomorph.funUnique (Fin 1) Space).symm⟩,funext fun x=>congrArg ψ (funext fun i=>congrArg x (Subsingleton.elim _ _))⟩
    --> ⊢ … * ∫ (x : Fin 1 → Space), (fun x => f (x 0)) x ^ 2 ≤ (molecule 1 1 nuclei).energy fun x => f (x 0)
    have l := low h.Gap h.Gau h.Main tf.trial
    --> l : 0 ≤ form₁ (pot (-EE)) f f
    rw [en1 (tf.smooth.differentiable (by simp)),int1 fun x=>f x^2]
    --> ⊢ 1.3789569957477248071880729312000774 * ∫ (x : Space), f x ^ 2 ≤ form₁ (pot rep) f f
    rw [pot_s _ tf.trial] at l ⊢
    --> l : 0 ≤ (form₁ (fun x => 0) f f + -EE * ∫ (x : Space), f x ^ 2) - ∑ a ∈ range 5, VV a f
    --> ⊢ … ≤ (form₁ (fun x => 0) f f + rep * ∫ (x : Space), f x ^ 2) - ∑ a ∈ range 5, VV a f
    have := mul_le_mul_of_nonneg_right m3 (by positivity : 0≤∫ x,f x^2)
    --> this : 1.3789569957477248071880729312000774 * ∫ (x : Space), f x ^ 2 ≤ (EE + rep) * ∫ (x : Space), f x ^ 2
    linarith
  --> ⊢ ¬Claim 1.3789569957477248071963239312000784
  · have t := fam_t h.Gau 5
    --> t : Trial (fam 5)
    have T : Trial fun x:Config 1=>fam 5 (x 0) := by
      have : Trial fun x:Config 1=>∏ i,fam 5 (x i) := by fun_prop
      simpa using this
    refine not_le.2 (R.groundEnergy_lt ((smoothable_pauli 1).admits T fun i j n=>(n (Subsingleton.elim _ _)).elim) ?_)
    --> ⊢ ((molecule 1 1 nuclei).energy fun x => fam 5 (x 0)) < … * ∫ (x : Config 1), fam 5 (x 0) ^ 2
    have s : ContDiff ℝ (⊤:ℕ∞) (fam 5) := ContDiff.sum fun _ _=>ContDiff.sum fun _ _=>contDiff_const.mul (gm_s _ _ _ _ _)
    rw [en1 (s.differentiable (by simp)),int1 fun x=>fam 5 x^2,psi_e h.Gau,tS_eq h.Gau (by omega)]
    --> ⊢ ve + (rep + EE) * vS < 1.3789569957477248071963239312000784 * tS 5
    simp only [vS] at m4 ⊢;/-> m4 : ve < (1.3789569957477248071963239312000784 - rep - EE) * tS 5  ⊢ ve + (rep + EE) * tS 5 < 1.3789569957477248071963239312000784 * tS 5 -/ linarith
end
end
```
